# He₃H₂⁴⁺: potential at nucleus: bounds proved in Lean

## Problem

I want rigorous lower and upper bounds on the electrons' Coulomb potential at one nucleus in the ground state of He₃H₂⁴⁺ in a linear arrangement. That is the mean of Σ 1/rᵢ, a positive number, where rᵢ is electron i's distance from the helium nucleus at (0, 0, 3.952), in atomic units. The Hamiltonian is the nonrelativistic Coulomb one, with fixed point nuclei, whose positions the Lean file below gives in bohr. If the lowest level is degenerate, I want the least value over its real wave functions.

## Result

The exact value is between 2.871842 and 3.514968. The bounds differ by 18% of the upper one.

## The claim in Lean 4

```lean
import Mathlib

open MeasureTheory

abbrev Space := EuclideanSpace ℝ (Fin 3)

/-- `N` quantum particles: their masses, their potential energy, and a condition on their wave function. -/
structure Particles (N : ℕ) where
  mass : Fin N → ℝ
  potential : (Fin N → Space) → ℝ
  Allowed : ((Fin N → Space) → ℝ) → Prop

def Particles.IsState {N : ℕ} (S : Particles N) (ψ : (Fin N → Space) → ℝ) : Prop :=
  ContDiff ℝ (⊤ : ℕ∞) ψ ∧ HasCompactSupport ψ ∧ S.Allowed ψ ∧ ∫ x, ψ x ^ 2 = 1

noncomputable def kinetic {N : ℕ} (mass : Fin N → ℝ) (ψ : (Fin N → Space) → ℝ)
    (x : Fin N → Space) : ℝ :=
  ∑ i, ∑ k, fderiv ℝ ψ x (Pi.single i (EuclideanSpace.single k 1)) ^ 2 / (2 * mass i)

noncomputable def Particles.energy {N : ℕ} (S : Particles N) (ψ : (Fin N → Space) → ℝ) : ℝ :=
  ∫ x, (kinetic S.mass ψ x + S.potential x * ψ x ^ 2)

noncomputable def Particles.groundEnergy {N : ℕ} (S : Particles N) : ℝ :=
  sInf (S.energy '' {ψ | S.IsState ψ})

/-- The Pauli principle for electrons, of which the first `up` have spin up and the rest spin down. -/
def Pauli {N : ℕ} (up : ℕ) (ψ : (Fin N → Space) → ℝ) : Prop :=
  ∀ i j : Fin N, i ≠ j → (i.val < up ↔ j.val < up) → ∀ x, ψ (x ∘ Equiv.swap i j) = -ψ x

/-- The Coulomb energy of electrons at `x`, among nuclei given as (charge, position). -/
noncomputable def coulomb {N : ℕ} (nuclei : List (ℝ × Space)) (x : Fin N → Space) : ℝ :=
  ∑ i, ((∑ j ∈ Finset.Iio i, 1 / ‖x i - x j‖) - (nuclei.map fun n => n.1 / ‖x i - n.2‖).sum)

/-- The Coulomb repulsion of the nuclei, with each pair counted once. -/
noncomputable def nuclearRepulsion : List (ℝ × Space) → ℝ
  | [] => 0
  | n :: rest => (rest.map fun m => n.1 * m.1 / ‖n.2 - m.2‖).sum + nuclearRepulsion rest

/-- `N` electrons, `up` of them with spin up, among fixed nuclei. -/
noncomputable def molecule (N up : ℕ) (nuclei : List (ℝ × Space)) : Particles N where
  mass _ := 1
  potential x := coulomb nuclei x + nuclearRepulsion nuclei
  Allowed := Pauli up

/-- The same particles, with a further condition on their wave function. -/
def Particles.restrict {N : ℕ} (S : Particles N) (P : ((Fin N → Space) → ℝ) → Prop) : Particles N :=
  { S with Allowed := fun ψ => S.Allowed ψ ∧ P ψ }

/-- The same particles, with `V` added to their potential energy. -/
def Particles.perturb {N : ℕ} (S : Particles N) (V : (Fin N → Space) → ℝ) : Particles N :=
  { S with potential := fun x => S.potential x + V x }

/-- The energy levels, by the min-max principle. They are counted from 0, with multiplicity. -/
noncomputable def Particles.level {N : ℕ} (S : Particles N) (k : ℕ) : ℝ :=
  sInf {E | ∃ ψ : Fin (k + 1) → (Fin N → Space) → ℝ, ∀ c : Fin (k + 1) → ℝ, ∑ a, c a ^ 2 = 1 →
    S.IsState (∑ a, c a • ψ a) ∧ S.energy (∑ a, c a • ψ a) ≤ E}

noncomputable def mean {N : ℕ} (f ψ : (Fin N → Space) → ℝ) : ℝ :=
  ∫ x, f x * ψ x ^ 2

/-- The value of `A` in the ground state, or its least value if there are several: the lower limit of
`A ψ` as the energy of `ψ` tends to the lowest. -/
noncomputable def Particles.groundValue {N : ℕ} (S : Particles N) (A : ((Fin N → Space) → ℝ) → ℝ) : ℝ :=
  sSup {a | ∃ ε > 0, ∀ ψ, S.IsState ψ → S.energy ψ ≤ S.groundEnergy + ε → a ≤ A ψ}

noncomputable def nuclei : List (ℝ × Space) :=
  [(2, !₂[0, 0, 2.236]), (2, !₂[0, 0, 3.952]), (2, !₂[0, 0, -0.918]),
   (1, !₂[0, 0, -4.082]), (1, !₂[0, 0, -6.459])]

noncomputable def quantity : ℝ :=
  (molecule 4 2 nuclei).groundValue (mean fun x => ∑ i, 1 / ‖x i - !₂[0, 0, 3.952]‖)

def Claim (bound : ℝ) : Prop :=
  bound ≤ quantity
```

## Numerical facts

These assertions were checked in ball arithmetic. The proof assumes them, as the proposition `Facts` about exact real numbers, with their definitions in the namespace `Numerics`. A body of `...` stands for an array in the certificate.

```python
# Left out here: 126 repetitive lines, which define qm_gauss_derivative, qm_gauss_coefficient, qm_boys_down, qm_hermite_coulomb, qm_expansion, qm_product, qm_overlap, qm_slopes, qm_triple, qm_cell, qm_below_gaussian, qm_below_shell and more.

def nZ(a: Nat) -> Real:
    return 2 if a < 3 else 1
@table(5)
def nC(a: Nat) -> Real:
    return 2.236 if a == 0 else 3.952 if a == 1 else -0.918 if a == 2 else -4.082 if a == 3 else -6.459
def eN() -> Nat: ...
def eA(k: Nat, i: Nat, j: Nat) -> Real: ...
def eS(k: Nat, i: Nat) -> Real: ...
def eC(k: Nat) -> Real: ...
def eU() -> Real: ...
tiny = 0.000000001
def ainv(u: Real, x: Real) -> Real:
    return erf(x / sqrt(u)) / x if tiny < abs(x) else qm_avg_inv(u, x**2)
def eEl(a: Nat, b: Nat, p: Nat) -> Real:
    @table(4)
    def q(i: Nat) -> Nat:
        return qm_perm(4, 4, p, i)
    @table(4, 4)
    def C(i: Nat, j: Nat) -> Real:
        return eA(a, i, j) + eA(b, q(i), q(j))
    @table(4, 4)
    def C1(i: Nat, j: Nat) -> Real:
        return qm_eliminate(0, i, j, C(i, j), C(i, 0), C(0, j), C(0, 0))
    @table(4, 4)
    def C2(i: Nat, j: Nat) -> Real:
        return qm_eliminate(1, i, j, C1(i, j), C1(i, 1), C1(1, j), C1(1, 1))
    @table(4, 4)
    def C3(i: Nat, j: Nat) -> Real:
        return qm_eliminate(2, i, j, C2(i, j), C2(i, 2), C2(2, j), C2(2, 2))
    @table(4, 4)
    def K(i: Nat, j: Nat) -> Real:
        return qm_eliminate(3, i, j, C3(i, j), C3(i, 3), C3(3, j), C3(3, 3))
    @table(4)
    def r(j: Nat) -> Real:
        return sum(eA(a, j, l) * eS(a, l) + eA(b, q(j), q(l)) * eS(b, q(l)) for l in range(4))
    @table(4)
    def m(i: Nat) -> Real:
        return sum(K(i, j) * r(j) for j in range(4))
    @table(4)
    def y(i: Nat) -> Real:
        return sum(eA(a, i, j) * (m(j) - eS(a, j)) for j in range(4))
    return exp(sum((eS(a, i) - eS(b, q(i))) * y(i) for i in range(4))) * sqrt(pi**4 / (C(0, 0) * C1(1, 1) * C2(2, 2) * C3(3, 3)))**3 * (
        sum(3 * sum(eA(a, i, j) * sum(K(j, l) * eA(b, q(i), q(l)) for l in range(4)) for j in range(4)) - 2 * y(i)**2 for i in range(4))
        + sum(sum(ainv(K(i, i) - K(i, j) - K(j, i) + K(j, j), m(i) - m(j)) for j in range(i))
            - sum(nZ(c) * ainv(K(i, i), m(i) - nC(c)) for c in range(5)) for i in range(4)) - eU())
def eY(s: Nat) -> Nat: ...
def eI(p: Nat, s: Nat, t: Nat) -> Nat: ...
def eH(a: Nat, b: Nat) -> Real:
    @table(24)
    def E(p: Nat) -> Real:
        return eEl(a, b, p)
    return sum(qm_perm_sign(4, 2, p) * sum(E(eI(p, s, t)) for s in range(4) for t in range(4)) for p in range(4))
@table(eN())
def eRow(a: Nat) -> Real:
    return eC(a) * (eH(a, a) * eC(a) + 2 * sum(eH(a, b) * eC(b) for b in range(a)))
assert all(eA(k, i, j) == eA(k, j, i) for k in range(eN()) for i in range(4) for j in range(4))
assert all(psd(4, lambda i, j: eA(k, i, j) - (tiny if i == j else 0)) for k in range(eN()))
assert all(qm_perm(4, 4, eI(p, s, t), qm_perm(4, 4, eY(s), i)) == qm_perm(4, 4, eY(t), qm_perm(4, 2, p, i)) for p in range(4) for s in range(4) for t in range(4) for i in range(4))
assert show(sum(eRow(a) for a in range(eN()))) < 0

@table(9, 9)
def mom(i: Nat, j: Nat) -> Real:
    return qm_expansion(i, j, 0, 1, 0, 0)
@table(8, 8, 8, 8)
def mom2(i: Nat, l: Nat, j: Nat, m: Nat) -> Real:
    return mom(i, l) * mom(j, m) * (pi * sqrt(pi)) / 2**((i + l) // 2 + (j + m) // 2)
def gov1(a: Real, z: Real, k: Nat, b: Real, w: Real, n: Nat, e: Nat) -> Real:
    ip = 1 / (a + b)
    d = w - z
    v = exp(-(a * b * ip * d * d)) * sqrt(ip) * ip**(e + 1)
    return v if k + n == 0 else v * qm_expansion(k, n, 0, 1 / (2 * (a + b)), b * d / (a + b), a * (z - w) / (a + b))
def gN() -> Nat: ...
def gL(i: Nat) -> Real: ...
def gZ(i: Nat) -> Real: ...
def gX(i: Nat) -> Nat: ...
def gY(i: Nat) -> Nat: ...
def vN() -> Nat: ...
def vE(i: Nat) -> Real: ...
def vC(i: Nat) -> Real: ...
@table(gN())
def gA(i: Nat) -> Real:
    return exp(gL(i))
def tN(s: Nat) -> Nat:
    return 1 if s == 0 else 6 if s == 1 else vN() + 1
@table(7, gN(), vN() + 1)
def tA(s: Nat, i: Nat, t: Nat) -> Real:
    return gA(i) if s < 2 else gA(i) + abs(vE(t))
@table(7, gN(), vN() + 1)
def tZ(s: Nat, i: Nat, t: Nat) -> Real:
    return gZ(i) if s < 2 else gZ(i) + abs(vE(t)) * (nC(s - 2) - gZ(i)) / (gA(i) + abs(vE(t)))
@table(7, gN(), vN() + 1)
def tC(s: Nat, i: Nat, t: Nat) -> Real:
    return 1 if s == 0 else (gA(i) * (2 * real(gX(i)) + 2 * real(gY(i)) + 3) if t == 0 else gX(i) * (1 - real(gX(i))) / 2 if t == 1
        else gY(i) * (1 - real(gY(i))) / 2 if t == 2 else -2 * gA(i)**2) if s == 1 else (
        vC(t) * exp(-(gA(i) * abs(vE(t)) / (gA(i) + abs(vE(t))) * (gZ(i) - nC(s - 2))**2)))
def tX(s: Nat, i: Nat, t: Nat) -> Nat:
    return (gX(i) - 2 if t == 1 else gX(i) + 2 if t == 3 else gX(i)) if s == 1 else gX(i)
def tY(s: Nat, i: Nat, t: Nat) -> Nat:
    return (gY(i) - 2 if t == 2 else gY(i) + 2 if t == 4 else gY(i)) if s == 1 else gY(i)
def tK(s: Nat, t: Nat) -> Nat:
    return 2 if s == 1 and t == 5 else 0
def gterm(s: Nat, i: Nat, t: Nat, r: Nat, j: Nat, u: Nat) -> Real:
    return tC(r, j, u) * gov1(tA(s, i, t), tZ(s, i, t), tK(s, t), tA(r, j, u), tZ(r, j, u), tK(r, u), (tX(s, i, t) + tX(r, j, u)) // 2 + (tY(s, i, t) + tY(r, j, u)) // 2)
def gOdd(s: Nat, i: Nat, t: Nat, r: Nat, j: Nat, u: Nat) -> Nat:
    return (tX(s, i, t) + tX(r, j, u)) % 2 + (tY(s, i, t) + tY(r, j, u)) % 2
@table(gN(), gN(), 7, 7)
def gG0(i: Nat, j: Nat, s: Nat, r: Nat) -> Real:
    return 0 if i < j or (2 <= s and s < r) else (sum(tC(s, i, t) * sum(
        mom2(tX(s, i, t), tX(r, j, u), tY(s, i, t), tY(r, j, u)) * gterm(s, i, t, r, j, u) if gOdd(s, i, t, r, j, u) == 0 else 0
        for u in range(tN(r))) for t in range(tN(s))) if s == 1 or r == 1 else
        mom2(gX(i), gX(j), gY(i), gY(j)) * sum(tC(s, i, t) * sum(gterm(s, i, t, r, j, u) for u in range(tN(r))) for t in range(tN(s)))
        if gOdd(0, i, 0, 0, j, 0) == 0 else 0)
def gG1(i: Nat, j: Nat, s: Nat, r: Nat) -> Real:
    return gG0(i, j, r, s) if 2 <= s and s < r else gG0(i, j, s, r)
def gG(i: Nat, j: Nat, s: Nat, r: Nat) -> Real:
    return gG1(j, i, r, s) if i < j else gG1(i, j, s, r)
def pP(i: Nat) -> Real: ...
def pM() -> Nat: ...
def pG(i: Nat) -> Real: ...
def pLo(r: Real, R: Real, k: Nat) -> Real:
    return qm_below_poles(pP(0), -1, 5, r, R, k) + sum(qm_below_gaussian(vC(j), abs(vE(j)), 5, r, R, k) for j in range(vN()))
def pHi(r: Real, R: Real, k: Nat) -> Real:
    return qm_below_poles(pP(1), pP(2), 5, r, R, k) + sum(qm_below_gaussian(-vC(j), abs(vE(j)), 5, r, R, k) for j in range(vN()))
assert 0 < pP(0) and 0 < pP(1) and 0 < pP(2) and 0 < pM() and pG(0) == 0 and pG(pM()) == 0 and vE(vN()) == 0
assert all(-vC(vN()) <= pLo(pG(i), pG(i + 1), 0) + sum(min(0, pLo(pG(i), pG(i + 1), k + 1)) for k in range(5)) for i in range(pM()))
assert all(vC(vN()) - pP(3) <= pHi(pG(i), pG(i + 1), 0) + sum(min(0, pHi(pG(i), pG(i + 1), k + 1)) for k in range(5)) for i in range(pM()))

def oM() -> Nat: ...
def oN() -> Nat: ...
def oC0(a: Nat, i: Nat) -> Real: ...
@table(oM(), oN())
def oS1(b: Nat, i: Nat) -> Real:
    return sum(oC0(b, j) * gG(i, j, 0, 0) for j in range(oN()))
@table(oM(), oM())
def oS(a: Nat, b: Nat) -> Real:
    return sum(oC0(a, i) * oS1(b, i) for i in range(oN()))
def kd(a: Nat, b: Nat) -> Real:
    return 1 if a == b else 0
@table(oM(), oM())
def oL(k: Nat, i: Nat) -> Real:
    return (kd(k, i) - sum(sum(oL(b, l) * oS(l, k) for l in range(oM())) * oL(b, i) for b in range(k))) / sqrt(
        oS(k, k) - sum(sum(oL(b, l) * oS(l, k) for l in range(oM()))**2 for b in range(k)))
assert all(0 < oS(k, k) - sum(sum(oL(b, l) * oS(l, k) for l in range(oM()))**2 for b in range(k)) for k in range(oM()))
@table(oM(), oN())
def oC(a: Nat, i: Nat) -> Real:
    return sum(oL(a, b) * oC0(b, i) for b in range(oM()))
@table(24)
def hc0(t: Nat) -> Real:
    return qm_gauss_coefficient(t, t // 2, 0)
@table(oN(), oN(), 7)
def hEx(i: Nat, j: Nat, t: Nat) -> Real:
    return qm_product(gA(i), 0, gX(i), gA(j), 0, gX(j), t)
@table(oN(), oN(), 7)
def hEy(i: Nat, j: Nat, t: Nat) -> Real:
    return qm_product(gA(i), 0, gY(i), gA(j), 0, gY(j), t) * qm_product(gA(i), gZ(i), 0, gA(j), gZ(j), 0, 0)
@table(oN(), oN())
def hP(i: Nat, j: Nat) -> Real:
    return (gA(i) * gZ(i) + gA(j) * gZ(j)) / (gA(i) + gA(j))
def pcl(i: Nat, j: Nat) -> Nat:
    return (gX(i) + gX(j)) % 2 + 2 * ((gY(i) + gY(j)) % 2)
def hPhi(n: Nat, w: Real, d: Real, f0: Real, f1: Real, f2: Real, f3: Real) -> Real:
    return 2 * real(n) * f0 + ((4 * real(n) + 3) / (2 * w) + d**2) * f1 + d**2 / w * f2 + ((2 * real(n) + 3) * f2 + d**2 * f3) / (4 * w**2)
def eri(m: Nat, i: Nat, j: Nat, k: Nat, l: Nat) -> Real:
    p = gA(i) + gA(j)
    q = gA(k) + gA(l)
    w = p * q / (p + q)
    d = hP(i, j) - hP(k, l)
    L = (gX(i) + gX(j) + gX(k) + gX(l) + gY(i) + gY(j) + gY(k) + gY(l)) // 2
    x = w * d**2
    e = exp(-x)
    top = boys(L + 2, x)
    @table(L + 3)
    def F(n: Nat) -> Real:
        return (-2 * w)**n * qm_boys_down(n, L + 2 - n, x, e, top)
    @table(L + 1)
    def G(n: Nat) -> Real:
        return F(n) if m == 0 else hPhi(n, w, d, F(n - 1), F(n), F(n + 1), F(n + 2))
    return sqrt(pi / (p + q))**3 * (2 * pi / w) * sum(hEx(i, j, t) * sum(0 if (gY(i) + gY(j) + u) % 2 == 1 else hEy(i, j, u) * sum(
        hEx(k, l, r) * sum((-1)**(r + s) * hEy(k, l, s) * hc0(t + r) * hc0(u + s) * G((t + r) // 2 + (u + s) // 2)
        if (u + s) % 2 == 0 else 0 for s in range(gY(k) + gY(l) + 1)) if (t + r) % 2 == 0 else 0 for r in range(gX(k) + gX(l) + 1))
        for u in range(gY(i) + gY(j) + 1)) if (gX(i) + gX(j) + t) % 2 == 0 else 0 for t in range(gX(i) + gX(j) + 1))
def qN() -> Nat: ...
def qI(p: Nat) -> Nat: ...
def qJ(p: Nat) -> Nat: ...
def qX(i: Nat, j: Nat) -> Nat: ...
assert all((qI(qX(i, j)) == i and qJ(qX(i, j)) == j) or (qI(qX(i, j)) == j and qJ(qX(i, j)) == i) for i in range(oN()) for j in range(oN()))
@table(2, qN(), qN())
def ER0(m: Nat, p: Nat, q: Nat) -> Real:
    return eri(m, qI(p), qJ(p), qI(q), qJ(q)) if q <= p and pcl(qI(p), qJ(p)) == pcl(qI(q), qJ(q)) else 0
def ER(m: Nat, i: Nat, j: Nat, k: Nat, l: Nat) -> Real:
    return ER0(m, max(qX(i, k), qX(j, l)), min(qX(i, k), qX(j, l)))
@table(5, oN(), oN())
def oV0(c: Nat, i: Nat, j: Nat) -> Real:
    return 2 * pi / (gA(i) + gA(j)) * sum(hEx(i, j, t) * sum(hEy(i, j, u) * qm_hermite_coulomb(gA(i) + gA(j), t, u, 0, 0, 0, hP(i, j) - nC(c))
        for u in range(gY(i) + gY(j) + 1)) for t in range(gX(i) + gX(j) + 1))

def bP(t: Nat, i: Nat) -> Real: ...
def bLen0(v: Nat) -> Nat: ...
def bIx0(v: Nat, j: Nat) -> Nat: ...
def bC0(t: Nat, v: Nat, j: Nat) -> Real: ...
def bY(t: Nat, k: Nat, v: Nat) -> Real: ...
def bW(t: Nat, a: Nat, b: Nat) -> Real: ...
bK = oM() + 150
@table(2, 5)
def bZ(t: Nat, a: Nat) -> Real:
    return nZ(a) - (bP(t, 0) if a == 1 else 0)
@table(2, 5)
def bTh(t: Nat, a: Nat) -> Real:
    return bZ(t, a) / (8 - bP(t, 0))
def bTau(t: Nat) -> Real:
    return 1 - 8 * pP(0) * (8 - bP(t, 0))
def bZe(t: Nat) -> Real:
    return (8 - bP(t, 0)) / bTau(t)
def bT2(t: Nat) -> Real:
    return 1 - 8 * bZe(t) * pP(1)
def bE(t: Nat) -> Real:
    return bTau(t) * (bP(t, 1) - bP(t, 2))
def bw(t: Nat, v: Nat, a: Nat) -> Real:
    return bZe(t) * (kd((v - oM()) // 30, a) if v < bK else bTh(t, a))
@table(2, bK + bK, 7)
def bO(t: Nat, v: Nat, s: Nat) -> Real:
    return kd(0, s) if v < oM() else -bP(t, 1) if s == 0 else 1 if s == 1 else -bw(t, v, s - 2)
def bLen(v: Nat) -> Nat:
    return oN() if v < oM() else bLen0(v)
def bIx(v: Nat, j: Nat) -> Nat:
    return j if v < oM() else bIx0(v, j)
def bC(t: Nat, v: Nat, j: Nat) -> Real:
    return oC(v, j) if v < oM() else bC0(t, v, j)
@table(gN(), 7, 2, bK + bK)
def bA(i: Nat, r: Nat, t: Nat, v: Nat) -> Real:
    return sum(0 if bO(t, v, s) == 0 else bO(t, v, s) * sum(bC(t, v, j) * gG(bIx(v, j), i, s, r) for j in range(bLen(v))) for s in range(7))
@table(2, bK + bK, bK + bK)
def bGI(t: Nat, v: Nat, w: Nat) -> Real:
    return sum(bC(t, w, j) * bA(bIx(w, j), 0, t, v) for j in range(bLen(w)))
@table(2, bK + bK, bK + bK)
def bGZ(t: Nat, v: Nat, w: Nat) -> Real:
    return sum(bO(t, w, r) * sum(bC(t, w, j) * bA(bIx(w, j), r, t, v) for j in range(bLen(w))) for r in range(7))
def bR(t: Nat, k: Nat, v: Nat) -> Real:
    return bY(t, k, v) if v < bK else kd(k, v - bK)
@table(2, bK, bK + bK)
def bRG(t: Nat, l: Nat, v: Nat) -> Real:
    return sum(bR(t, l, w) * bGZ(t, v, w) for w in range(bK + bK))
def bD(t: Nat, v: Nat, k: Nat) -> Real:
    return kd(v, k) - bGI(t, v, bK + k)
assert all(0 < 8 - bP(t, 0) and 0 < bTau(t) and 0 < bT2(t) and 0 < bP(t, 2) and all(0 < bZ(t, a) for a in range(5))
    and bP(t, 1) <= -(bZe(t) * pP(2) / bT2(t))**2 / 50 * bT2(t) - bZe(t) * pP(3) for t in range(2))
assert all(psd(30, lambda i, j: -bGI(t, oM() + (30 * a + i), oM() + (30 * a + j)) - (1 if i == j else real(0))) for t in range(2) for a in range(5))
assert all(psd(bK, lambda k, l: -bGI(t, bK + k, bK + l)
    - sum(bTh(t, a) * sum(bD(t, oM() + (30 * a + i), k) * bD(t, oM() + (30 * a + i), l) for i in range(30)) for a in range(5))
    - 2 * bY(t, k, l) - 1 / bP(t, 2) * sum(bR(t, k, v) * bRG(t, l, v) for v in range(bK + bK))
    - 1 / bTau(t) * (bW(t, k, l) if k < oM() and l < oM() else 0)) for t in range(2))

def fB(p: Nat, j: Nat, a: Nat, b: Nat) -> Nat: ...
def fJ() -> Nat: ...
@table(oM(), oM(), fJ())
def fN(a: Nat, b: Nat, j: Nat) -> Nat:
    n = fB(0, j, a, b) + 256 * fB(1, j, a, b) + 65536 * fB(2, j, a, b) + 16777216 * fB(3, j, a, b)
    return 33554432 + n // 2 if n % 2 == 0 else 33554432 - n // 2
@table(oM(), oM(), fJ())
def fD(a: Nat, b: Nat, j: Nat) -> Real:
    return (real(fN(a, b, j)) - 33554432) / 2097152
def fCol(g: Nat) -> Nat: ...
def fLen(g: Nat, c: Nat) -> Nat: ...
def fCl(a: Nat, b: Nat) -> Nat: ...
def fR() -> Nat: ...
def wSt(k: Nat, i: Nat) -> Nat: ...
def wLn(k: Nat, i: Nat) -> Nat: ...
def SG(g: Nat, a: Nat, b: Nat, c: Nat, d: Nat) -> Real:
    o = fCol(g)
    n = min(fR(), fLen(g, fCl(a, b) % 4))
    return (real(sum(fN(a, b, o + j) * fN(c, d, o + j) + 1125899906842624 for j in range(n)))
        - real(33554432 * sum(fN(a, b, o + j) + fN(c, d, o + j) for j in range(n)))) / 4398046511104 if fCl(a, b) % 4 == fCl(c, d) % 4 else 0
def SG0(g: Nat, a: Nat, b: Nat, c: Nat, d: Nat) -> Real:
    o = fCol(g)
    return sum(fD(a, b, o + j) * fD(c, d, o + j) for j in range(min(fR(), fLen(g, fCl(a, b) % 4)))) if fCl(a, b) % 4 == fCl(c, d) % 4 else 0
def fF(g: Nat, k: Nat, a: Nat, b: Nat) -> Real:
    return fD(a, b, fCol(g) + k % fR()) if fCl(a, b) % 4 == k // fR() and k % fR() < fLen(g, k // fR()) else 0
@table(4 * fR(), oM(), oN())
def cP1(k: Nat, a: Nat, j: Nat) -> Real:
    return sum(fF(0, k, a, b) * oC(b, j) for b in range(oM()))
@table(4 * fR(), oN(), oN())
def cP(k: Nat, i: Nat, j: Nat) -> Real:
    return sum(oC(a, i) * cP1(k, a, j) for a in range(oM()))
assert all(wSt(k, i) + wLn(k, i) <= oN() and all((wSt(k, i) <= j and j < wSt(k, i) + wLn(k, i) and pcl(i, j) == k // fR()) or cP(k, i, j) == 0
    for j in range(oN())) for k in range(4 * fR()) for i in range(oN()))
@table(oN(), oN(), 4 * fR())
def cU(a: Nat, b: Nat, k: Nat) -> Real:
    return sum(cP(k, i, wSt(k, i) + j) * ER0(1, max(qX(a, i), qX(b, wSt(k, i) + j)), min(qX(a, i), qX(b, wSt(k, i) + j)))
        for i in range(oN()) for j in range(wLn(k, i))) if pcl(a, b) == k // fR() else 0
@table(4 * fR(), oN(), oN())
def cW(k: Nat, a: Nat, b: Nat) -> Real:
    return cU(a, b, k)
assert psd(4 * fR(), lambda k, l: kd(k, l) - (sum(cP(k, i, wSt(k, i) + j) * cW(l, i, wSt(k, i) + j)
    for i in range(oN()) for j in range(wLn(k, i))) if k // fR() == l // fR() else 0))
@table(oM() * oM(), oM() * oM())
def Vt0(p: Nat, q: Nat) -> Real:
    return 0 if p < q else SG(0, p // oM(), p % oM(), q // oM(), q % oM())
def Vt(a: Nat, b: Nat, c: Nat, d: Nat) -> Real:
    return Vt0(max(b + a * oM(), d + c * oM()), min(b + a * oM(), d + c * oM()))
def xR() -> Nat: ...
@table(xR(), oN(), oN(), oN())
def cV1(a: Nat, j: Nat, k: Nat, l: Nat) -> Real:
    return sum(oC(a, i) * ER(0, i, j, k, l) for i in range(oN()))
@table(xR(), oM(), oN(), oN())
def cV2(a: Nat, b: Nat, k: Nat, l: Nat) -> Real:
    return sum(oC(b, j) * cV1(a, j, k, l) for j in range(oN()))
@table(xR(), oM(), oM(), oN())
def cV3(a: Nat, b: Nat, c: Nat, l: Nat) -> Real:
    return sum(oC(c, k) * cV2(a, b, k, l) for k in range(oN()))
@table(xR(), oM(), oM(), oM())
def cV4(a: Nat, b: Nat, c: Nat, d: Nat) -> Real:
    return sum(oC(d, l) * cV3(a, b, c, l) for l in range(oN()))
def Vc(a: Nat, b: Nat, c: Nat, d: Nat) -> Real:
    return cV4(a, b, c, d) if a < xR() else cV4(b, a, d, c)

def xD(t: Nat, a: Nat, b: Nat) -> Real: ...
def xK(t: Nat, a: Nat, b: Nat) -> Real: ...
def xRef(t: Nat, a: Nat, b: Nat) -> Real: ...
def xP(t: Nat, i: Nat) -> Real: ...
def xLam() -> Real: ...
@table(2, oM(), oM())
def xX(t: Nat, c: Nat, a: Nat) -> Real:
    return xD(t, c, a) - xD(t, a, c) if c < xR() and a < xR() else 0
@table(3, oN(), oN())
def xH0(m: Nat, i: Nat, j: Nat) -> Real:
    return gG(i, j, 1, 0) + (-sum(bZ(m, a) * oV0(a, i, j) for a in range(5)) - bE(m) * gG(i, j, 0, 0) if m < 2 else xLam()**2 / 2 * gG(i, j, 0, 0))
@table(3, oM(), oN())
def xH1(m: Nat, b: Nat, i: Nat) -> Real:
    return sum(oC(b, j) * xH0(m, j, i) for j in range(oN()))
@table(3, oM(), oM())
def xH(m: Nat, a: Nat, b: Nat) -> Real:
    return sum(oC(a, i) * xH1(m, b, i) for i in range(oN()))
@table(2, 3, oM(), oM())
def xO(t: Nat, m: Nat, c: Nat, d: Nat) -> Real:
    return sum(xX(t, c, a) * xH(m, a, b) * xX(t, d, b) for a in range(oM()) for b in range(oM()))
def xB(t: Nat, m: Nat) -> Real:
    return xP(t, 0) if m == 0 else 1 - xP(t, 0)
def xT(t: Nat, m: Nat) -> Real:
    return (-bP(1, 0) if m == 0 else bP(0, 0)) / (bP(0, 0) - bP(1, 0)) / xB(t, m)
@table(2, 2, oM(), oM())
def xI(t: Nat, m: Nat, c: Nat, a: Nat) -> Real:
    return xT(t, m) * xX(t, c, a) + kd(a, c)
def xW(t: Nat, c: Nat, d: Nat) -> Real:
    return sum(xB(t, m) * (sum(xI(t, m, c, a) * bW(m, a, b) * xI(t, m, d, b) for a in range(oM()) for b in range(oM()))
        - xT(t, m)**2 * xO(t, m, c, d)) for m in range(2)) + (xP(t, 2) if c == d else 0)
def xS(t: Nat) -> Real:
    return xB(t, 0) * bP(0, 0) + xB(t, 1) * bP(1, 0)
def xE(t: Nat) -> Real:
    return xB(t, 0) * bE(0) + xB(t, 1) * bE(1) - xP(t, 2)
def xA(t: Nat, a: Nat, b: Nat, c: Nat, d: Nat) -> Real:
    def Z(k: Nat, l: Nat) -> Real:
        return (sum(xX(t, a, i) * (Vt(i, b, k, l) - Vc(i, b, k, l)) for i in range(xR())) if a < xR() else 0) + (
            sum(xX(t, b, i) * (Vt(a, i, k, l) - Vc(a, i, k, l)) for i in range(xR())) if b < xR() else 0)
    return (Vt(a, b, c, d)
        + ((sum(xX(t, c, i) * Vt(a, b, i, d) for i in range(xR())) if c < xR() else 0) + (sum(xX(t, d, i) * Vt(a, b, c, i) for i in range(xR())) if d < xR() else 0))
        + ((sum(xX(t, a, i) * Vt(i, b, c, d) for i in range(xR())) if a < xR() else 0) + (sum(xX(t, b, i) * Vt(a, i, c, d) for i in range(xR())) if b < xR() else 0))
        + (1 + xP(t, 1)) * ((sum(xX(t, c, k) * Z(k, d) for k in range(xR())) if c < xR() else 0) + (sum(xX(t, d, k) * Z(c, k) for k in range(xR())) if d < xR() else 0))
        + kd(b, d) * xK(t, a, c) + kd(a, c) * xK(t, b, d))
def xM(t: Nat, a: Nat, b: Nat, c: Nat, d: Nat) -> Real:
    return ((xA(t, a, b, c, d) + xA(t, b, a, d, c)) / 4 - SG(3 * t + 1, a, c, d, b)
        + SG(3 * t + 2, a, d, c, b) + SG(3 * t + 2, b, c, d, a) + SG(3 * t + 2, a, c, d, b) - SG(3 * t + 3, c, d, a, b))
@table(2, oM(), oM())
def xG(t: Nat, a: Nat, b: Nat) -> Real:
    return sum(0 if xRef(t, c, d) == 0 else SG(3 * t + 1, a, b, c, d) * xRef(t, c, d) for c in range(oM()) for d in range(oM()))
def xL(t: Nat) -> Real:
    return 4 * xE(t) - eU() - sum(xRef(t, a, b) * xG(t, a, b) for a in range(oM()) for b in range(oM())) - sum(
        4 * SG(3 * t + 3, a, b, a, b) - 2 * SG(3 * t + 3, a, b, b, a) for a in range(oM()) for b in range(oM()))
assert xR() <= oM() and 0 < xLam() and 0 < bP(0, 0) - bP(1, 0) and 0 < xS(0) and xS(1) < 0
assert all(0 < xB(t, 0) and 0 < xB(t, 1) and 0 < xP(t, 1) and 0 <= xP(t, 2) and xS(t) * xP(t, 3) < show(xL(t)) for t in range(2))
assert all(psd(oM(), lambda c, d: xK(t, c, d) - 2 * (1 + 1 / xP(t, 1)) / xLam() * xO(t, 2, c, d)) for t in range(2))
assert all(psd(oM(), lambda a, b: xW(t, a, b) - 3 * xK(t, a, b) - sum(SG(3 * t + 1, a, q, b, q) + 3 * SG(3 * t + 2, a, q, b, q)
    - 2 * SG(3 * t + 3, q, a, q, b) - 2 * SG(3 * t + 3, a, q, b, q) + SG(3 * t + 3, q, a, b, q) + SG(3 * t + 3, a, q, q, b) for q in range(oM()))
    + 2 * xG(t, a, b)) for t in range(2))
assert all(psd(oM() * oM(), lambda p, q: xM(t, p // oM(), p % oM(), q // oM(), q % oM())) for t in range(2))

assert 2.871842 <= xP(0, 3) and xP(1, 3) < 3.514968
```

The certificate's arrays, by value or by size: eN = 360; eA: 360 × 4 × 4; eS: 360 × 4; eY = [0, 8, 2, 10]; eI: 4 × 4 × 4; eC: 360; eU = -12.487418538779226; gN = 463; gL: 463; gZ: 463; gX: 463; gY: 463; vN = 25; vE: 26; vC: 26; pP = [2.5e-06, 6.876446554443374e-05, 1.00003, 0.00493091157080288]; pM = 20001; pG: 20002; oM = 68; oN = 73; oC0: 68 × 73; xR = 12; xLam = 2.1; qN = 2701; qI: 2701; qJ: 2701; qX: 73 × 73; bP = [[0.32, -1.2229651319747041, 0.23725915993675772], [-0.23, -1.4019389180543844, 0.19832448690233484]]; bLen0: 436; bIx0: 436 × 256; bC0: 2 × 436 × 256; bY: 2 × 218 × 218; bW: 2 × 68 × 68; fB: 4 × 2049 × 68 × 68; fJ = 2049; fCol = [0, 1398, 1597, 1808, 1810, 1920, 2045, 2049]; fLen: 7 × 4; fCl: 68 × 68; fR = 1398; wSt: 5592 × 73; wLn: 5592 × 73; xD: 2 × 68 × 68; xK: 2 × 68 × 68; xRef: 2 × 68 × 68; xP: 2 × 4.

The calls to `show` printed:

```text
[-0.03076445084691793521019768 +/- 4.89e-28]
[0.7654523362457024091631405 +/- 2.11e-26]
[-0.4794905765759736857940822 +/- 4.19e-26]
```

## Proof

Comments that start with `-->` or `/->` are Lean's own output: what is new in the first goal and its hypotheses before the next tactic, apart from very long entries. In them, … is a subterm that hasn't changed since that goal or hypothesis was last shown.

```lean
-- Left out here: 1464 repetitive declarations (Config, unit, unitOf, …, tacticSc).
section
open QM Finset Function
noncomputable section
namespace W
macro "ic" x:ident : tactic => `(tactic| (refine congrArg (MeasureTheory.integral _) (funext fun $x => ?_)))
variable {n : ℕ}
def hop (i : Fin (n+1)) (f g : Space → ℝ) (ψ : Config (n+1) → ℝ) (x : Config (n+1)) : ℝ :=
  f (x i) * ∫ y, g y * ψ (update x i y)
section
variable {i : Fin (n+1)} {f g : Space → ℝ} {ψ : Config (n+1) → ℝ}
lemma hop_eq : hop i f g ψ = fun x => f (x i) * reduce i g ψ (i.removeNth x) := by
  ext x; /-> x : Config (n + 1)  ⊢ hop i f g ψ x = f (x i) * reduce i g ψ (i.removeNth x) -/ simp [hop, reduce]
@[fun_prop] lemma trial_hop (hf : Trial f) (hg : Trial g) (hψ : Test ψ) : Trial (hop i f g ψ) := by
  rw [hop_eq]
  --> ⊢ Trial fun x => f (x i) * reduce i g ψ (i.removeNth x)
  have h := hf.tensor (hψ.reduce (f := g) (by fun_prop) i).trial
  --> h : Trial fun x => f x.1 * reduce i g ψ x.2
  let L : Config (n+1) →L[ℝ] Space × Config n := (ContinuousLinearMap.proj i).prod (.pi fun j => .proj (i.succAbove j))
  refine h.comp (A := L) ⟨.of_lipschitz L.lipschitz, 1, fun x => ?_⟩
  --> x : Config (n + 1)  ⊢ ‖x‖ ≤ 1 * (1 + ‖L x‖)
  have : ‖x‖ ≤ ‖L x‖ := by
    rw [pi_norm_le_iff_of_nonneg (norm_nonneg _), i.forall_iff_succAbove]
    --> ⊢ ‖x i‖ ≤ ‖L x‖ ∧ ∀ (i_1 : Fin n), ‖x (i.succAbove i_1)‖ ≤ ‖L x‖
    exact ⟨norm_fst_le (L x), fun j => (norm_le_pi_norm (L x).2 j).trans (norm_snd_le _)⟩
  linarith
lemma diff_hop (hf : Differentiable ℝ f) (hg : Trial g) (hψ : Test ψ) : Differentiable ℝ (hop i f g ψ) := by
  rw [hop_eq]
  --> ⊢ Differentiable ℝ fun x => f (x i) * reduce i g ψ (i.removeNth x)
  have := (hψ.reduce (f := g) (by fun_prop) i).smooth.differentiable (by simp)
  --> this : Differentiable ℝ (reduce i g ψ)
  unfold Fin.removeNth
  --> ⊢ Differentiable ℝ fun x => f (x i) * reduce i g ψ fun i_1 => x (i.succAbove i_1)
  fun_prop
lemma pd_line {E : Type*} [NormedAddCommGroup E] [NormedSpace ℝ E] {f : E → ℝ} (hf : Differentiable ℝ f) (x v : E) :
    HasDerivAt (fun t : ℝ => f (x + t • v)) (pd v f x) 0 := (hf x).hasFDerivAt.hasLineDerivAt v
lemma pd_hop (hf : Differentiable ℝ f) (hg : Trial g) (hψ : Test ψ) (j k x) : pd (unitOf j k) (hop i f g ψ) x =
    if j = i then hop i (pd (unit k) f) g ψ x else hop i f g (pd (unitOf j k) ψ) x := by
  apply pd_of_line (diff_hop hf hg hψ x)
  --> ⊢ HasDerivAt (fun t => hop i f g ψ (x + t • unitOf j k)) (if j = i then hop i (pd (unit k) f) g ψ x else hop i f g (pd (unitOf j k) ψ) x) 0
  simp only [hop_eq]
  --> ⊢ HasDerivAt (fun t => f ((x + t • unitOf j k) i) * reduce i g ψ (i.removeNth (x + t • unitOf j k))) (if j = i then pd (unit k) f (x i) * reduce i g ψ (i.removeNth x) else f (x i) * reduce i g (pd (unitOf j k) ψ) (i.removeNth x)) 0
  split_ifs with h
  --> h : j = i  ⊢ HasDerivAt … (pd (unit k) f (x i) * reduce i g ψ (i.removeNth x)) 0
  · subst h
    --> ⊢ HasDerivAt (fun t => f ((x + t • unitOf j k) j) * reduce j g ψ (j.removeNth (x + t • unitOf j k))) (pd (unit k) f (x j) * reduce j g ψ (j.removeNth x)) 0
    refine ((pd_line hf (x j) (unit k)).mul_const (reduce j g ψ (j.removeNth x))).congr_of_eventuallyEq (.of_forall fun t => ?_)
    --> t : ℝ  ⊢ … t = (fun y => f (x j + y • unit k) * reduce j g ψ (j.removeNth x)) t
    dsimp only; congr 2
    --> ⊢ (x + t • unitOf j k) j = x j + t • unit k
    · simp [unitOf]
    --> ⊢ j.removeNth (x + t • unitOf j k) = j.removeNth x
    · funext a; /-> a : Fin n  ⊢ j.removeNth (x + t • unitOf j k) a = j.removeNth x a -/ simp [Fin.removeNth, unitOf]
  --> h : ¬j = i  ⊢ HasDerivAt … (f (x i) * …) 0
  · obtain ⟨j, rfl⟩ := Fin.exists_succAbove_eq h
    --> j : Fin n;  h : ¬i.succAbove j = i
    --> ⊢ HasDerivAt (fun t => f ((x + t • unitOf (i.succAbove j) k) i) * reduce i g ψ (i.removeNth (x + t • unitOf (i.succAbove j) k))) (f (x i) * reduce i g (pd (unitOf (i.succAbove j) k) ψ) (i.removeNth x)) 0
    rw [← pd_reduce hψ (by fun_prop)]
    --> ⊢ HasDerivAt … (f (x i) * pd (unitOf j k) (reduce i g ψ) (i.removeNth x)) 0
    refine ((pd_line ((hψ.reduce (f := g) (by fun_prop) i).smooth.differentiable (by simp)) (i.removeNth x) (unitOf j k)).const_mul (f (x i))).congr_of_eventuallyEq (.of_forall fun t => ?_)
    --> t : ℝ  ⊢ … t = (fun y => f (x i) * reduce i g ψ (i.removeNth x + y • unitOf j k)) t
    dsimp only; congr 2
    --> ⊢ (x + t • unitOf (i.succAbove j) k) i = x i
    · simp [unitOf]
    --> ⊢ i.removeNth (x + t • unitOf (i.succAbove j) k) = i.removeNth x + t • unitOf j k
    · funext a; /-> a : Fin n  ⊢ i.removeNth (x + t • unitOf (i.succAbove j) k) a = (i.removeNth x + t • unitOf j k) a -/ simp [Fin.removeNth, unitOf, Pi.single_apply]
lemma hop_le (hf : Trial f) (hg : Trial g) (hψ : Test ψ) :
    ∫ x, hop i f g ψ x ^ 2 ≤ ((∫ y, f y ^ 2) * ∫ y, g y ^ 2) * ∫ x, ψ x ^ 2 := by
  rw [← integral_const_mul _ (fun x => ψ x ^ 2)]
  --> ⊢ … ≤ ∫ (a : Config (n + 1)), … * ψ a ^ 2
  have := trial_hop (i := i) hf hg hψ
  --> this : Trial (hop i f g ψ)
  refine (Slice.one i).integral_le (by fun_prop) (by fun_prop) fun x => ?_
  --> x : Config (n + 1)
  --> ⊢ ∫ (y : Space), hop i f g ψ ((Slice.one i).put x y) ^ 2 ≤ ∫ (y : Space), … * ψ ((Slice.one i).put x y) ^ 2
  have h := cauchy_schwarz (μ := volume) hg.memLp ((Slice.one i).test hψ x).trial.memLp
  --> h : (∫ (x_1 : Space), g x_1 * ψ ((Slice.one i).put x x_1)) ^ 2 ≤ (∫ (x : Space), g x ^ 2) * ∫ (x_1 : Space), ψ ((Slice.one i).put x x_1) ^ 2
  simp [hop, mul_pow, integral_mul_const, integral_const_mul] at h ⊢
  --> h : (∫ (x_1 : Space), g x_1 * ψ (update x i x_1)) ^ 2 ≤ (∫ (x : Space), g x ^ 2) * ∫ (x_1 : Space), ψ (update x i x_1) ^ 2
  --> ⊢ (∫ (a : Space), f a ^ 2) * (∫ (y : Space), g y * ψ (update x i y)) ^ 2 ≤ … * ∫ (a : Space), ψ (update x i a) ^ 2
  rw [mul_assoc]; /-> ⊢ … ≤ (∫ (y : Space), f y ^ 2) * ((∫ (y : Space), g y ^ 2) * ∫ (a : Space), ψ (update x i a) ^ 2) -/ gcongr
end
/-- smooth decaying orbitals -/
structure Orb (f : Space → ℝ) : Prop where
  t : Trial f
  d : Differentiable ℝ f
  p : ∀ k, Trial (pd (unit k) f)
def Xo (M : ℕ) (F f : ℕ → Space → ℝ) (i : Fin (n+1)) (ψ : Config (n+1) → ℝ) (x : Config (n+1)) : ℝ :=
  ∑ c ∈ range M, hop i (F c) (f c) ψ x
def cmb (M : ℕ) (c : ℕ → ℝ) (f : ℕ → Space → ℝ) (y : Space) : ℝ := ∑ a ∈ range M, c a * f a y
def ov (f : ℕ → Space → ℝ) (u : Space → ℝ) (a : ℕ) : ℝ := ∫ y, f a y * u y
variable {M : ℕ} {F f : ℕ → Space → ℝ}
@[fun_prop] lemma trial_cmb (h : ∀ a, Trial (f a)) (c) : Trial (cmb M c f) := by unfold cmb; fun_prop
lemma pd_cmb (h : ∀ a, Orb (f a)) (c v) : pd v (cmb M c f) = cmb M c fun a => pd v (f a) := by
  have := fun a => (h a).d
  --> this : ∀ (a : ℕ), Differentiable ℝ (f a)
  ext x; unfold cmb; /-> x : Space  ⊢ pd v (fun y => ∑ a ∈ range M, c a * f a y) x = ∑ a ∈ range M, c a * (fun a => pd v (f a)) a x -/ simp (disch := (intros; fun_prop)) only [pd_sum, pd_const_mul]
lemma orb_cmb (h : ∀ a, Orb (f a)) (c) : Orb (cmb M c f) :=
  ⟨trial_cmb (fun a => (h a).t) c, by have := fun a => (h a).d; unfold cmb; /-> this : ∀ (a : ℕ), Differentiable ℝ (f a)  ⊢ Differentiable ℝ fun y => ∑ a ∈ range M, c a * f a y -/ fun_prop,
    fun k => by rw [pd_cmb h]; /-> ⊢ Trial (cmb M c fun a => pd (unit k) (f a)) -/ exact trial_cmb (fun a => (h a).p k) c⟩
lemma int_cmb (h : ∀ a, Trial (f a)) {u} (hu : Rapid u) (c) : ∫ y, cmb M c f y * u y = ∑ a ∈ range M, c a * ov f u a := by
  simp only [cmb, sum_mul, mul_assoc, ov]; /-> ⊢ ∫ (y : Space), ∑ x ∈ range M, c x * (f x y * u y) = ∑ a ∈ range M, c a * ∫ (y : Space), f a y * u y -/ isplit
lemma int_cmb' (h : ∀ a, Trial (f a)) {u} (hu : Rapid u) (c) : ∫ y, u y * cmb M c f y = ∑ a ∈ range M, c a * ∫ y, u y * f a y := by
  simpa only [ov, mul_comm (u _)] using int_cmb h hu c
lemma cmb_cmb (N c) (C : ℕ → ℕ → ℝ) : cmb M c (fun a => cmb N (C a) f) = cmb N (fun i => ∑ a ∈ range M, c a * C a i) f := by
  ext y; simp only [cmb, mul_sum, sum_mul, mul_assoc]; /-> y : Space  ⊢ ∑ a ∈ range M, ∑ i ∈ range N, c a * (C a i * f i y) = ∑ x ∈ range N, ∑ x_1 ∈ range M, c x_1 * (C x_1 x * f x y) -/ exact sum_comm
section
variable {i : Fin (n+1)} {ψ : Config (n+1) → ℝ}
lemma trial_Xo (hF : ∀ a, Trial (F a)) (hf : ∀ a, Trial (f a)) (hψ : Test ψ) (i) : Trial (Xo M F f i ψ) := by
  have := fun a => trial_hop (i := i) (hF a) (hf a) hψ
  --> this : ∀ (a : ℕ), Trial (hop i (F a) (f a) ψ)
  unfold Xo; /-> ⊢ Trial fun x => ∑ c ∈ range M, hop i (F c) (f c) ψ x -/ exact Trial.sum _ fun a _ => this a
lemma Xo_upd (x y) : Xo M F f i ψ (update x i y) = cmb M (ov f fun y => ψ (update x i y)) F y := by
  simp [Xo, hop, cmb, ov, mul_comm (F _ _)]
lemma pd_Xo (hF : ∀ a, Orb (F a)) (hf : ∀ a, Trial (f a)) (hψ : Test ψ) (j k x) : pd (unitOf j k) (Xo M F f i ψ) x =
    if j = i then Xo M (fun a => pd (unit k) (F a)) f i ψ x else Xo M F f i (pd (unitOf j k) ψ) x := by
  unfold Xo
  --> ⊢ pd (unitOf j k) (fun x => ∑ c ∈ range M, hop i (F c) (f c) ψ x) x = if j = i then ∑ c ∈ range M, hop i ((fun a => pd (unit k) (F a)) c) (f c) ψ x else ∑ c ∈ range M, hop i (F c) (f c) (pd (unitOf j k) ψ) x
  rw [pd_sum _ fun a _ => diff_hop (hF a).d (hf a) hψ x]
  --> ⊢ ∑ i_1 ∈ range M, pd (unitOf j k) (hop i (F i_1) (f i_1) ψ) x = …
  simp [pd_hop (hF _).d (hf _) hψ]
lemma test_upd (hψ : Test ψ) (x i) : Test fun y => ψ (update x i y) := by simpa using (Slice.one i).test hψ x
def Skew (M : ℕ) (F f : ℕ → Space → ℝ) := ∀ u, Test u → ∫ y, cmb M (ov f u) F y * u y = 0
lemma Xo_zero (hF : ∀ a, Trial (F a)) (hf : ∀ a, Trial (f a)) (sk : Skew M F f) (hψ : Test ψ) {V : Config (n+1) → ℝ}
    (hV : Weight V) (h : ∀ x y, V (update x i y) = V x) : ∫ x, V x * (Xo M F f i ψ x * ψ x) = 0 := by
  have := trial_Xo (M := M) hF hf hψ i
  --> this : Trial (Xo M F f i ψ)
  rw [← ((Slice.one i).fubini (by fun_prop)).2]
  --> ⊢ ∫ (x : Config (n + 1)), ∫ (y : Space), V ((Slice.one i).put x y) * (Xo M F f i ψ ((Slice.one i).put x y) * ψ ((Slice.one i).put x y)) ∂(Slice.one i).rest = 0
  simp [h, Xo_upd, integral_const_mul, sk _ (test_upd hψ _ i)]
lemma Xo_zero' (hF : ∀ a, Trial (F a)) (hf : ∀ a, Trial (f a)) (sk : Skew M F f) (hψ : Test ψ) : ∫ x, Xo M F f i ψ x * ψ x = 0 := by
  simpa using Xo_zero (i := i) hF hf sk hψ (V := fun _ => 1) (by fun_prop) (by simp)
def XX (M : ℕ) (F f : ℕ → Space → ℝ) (ψ : Config (n+1) → ℝ) (x : Config (n+1)) : ℝ := ∑ i, Xo M F f i ψ x
lemma trial_XX (hF : ∀ a, Trial (F a)) (hf : ∀ a, Trial (f a)) (hψ : Test ψ) : Trial (XX M F f ψ) :=
  Trial.sum _ fun i _ => trial_Xo hF hf hψ i
lemma pd_XX (hF : ∀ a, Orb (F a)) (hf : ∀ a, Trial (f a)) (hψ : Test ψ) (v x) : pd v (XX M F f ψ) x = ∑ i, pd v (Xo M F f i ψ) x :=
  pd_sum _ fun i _ => DifferentiableAt.fun_sum fun a _ => diff_hop (hF a).d (hf a) hψ x
lemma pauli_XX {up} (h : Pauli up ψ) : Pauli up (XX M F f ψ) := by
  intro i j a b x
  --> i j : Fin (n + 1);  a : i ≠ j;  b : ↑i < up ↔ ↑j < up;  x : Fin (n + 1) → Space
  --> ⊢ XX M F f ψ (x ∘ ⇑(Equiv.swap i j)) = -XX M F f ψ x
  unfold XX Xo hop
  --> ⊢ ∑ i_1, ∑ c ∈ range M, F c ((x ∘ ⇑(Equiv.swap i j)) i_1) * ∫ (y : Space), f c y * ψ (update (x ∘ ⇑(Equiv.swap i j)) i_1 y) = -∑ i, ∑ c ∈ range M, F c (x i) * ∫ (y : Space), f c y * ψ (update x i y)
  rw [← Equiv.sum_comp (Equiv.swap i j)]
  --> ⊢ ∑ i_1, ∑ c ∈ range M, F c ((x ∘ ⇑(Equiv.swap i j)) ((Equiv.swap i j) i_1)) * ∫ (y : Space), f c y * ψ (update (x ∘ ⇑(Equiv.swap i j)) ((Equiv.swap i j) i_1) y) = …
  simp only [← sum_neg_distrib]
  --> ⊢ … = ∑ x_1, ∑ x_2 ∈ range M, -(F x_2 (x x_1) * ∫ (y : Space), f x_2 y * ψ (update x x_1 y))
  refine sum_congr rfl fun k _ => ?_; sc
  --> k : Fin (n + 1);  x✝² : k ∈ univ;  x✝ : x✝¹ ∈ range M
  --> ⊢ F x✝¹ ((x ∘ ⇑(Equiv.swap i j)) ((Equiv.swap i j) k)) * ∫ (y : Space), f x✝¹ y * ψ (update (x ∘ ⇑(Equiv.swap i j)) ((Equiv.swap i j) k) y) = -(F x✝¹ (x k) * ∫ (y : Space), f x✝¹ y * ψ (update x k y))
  have this (y) : update (x ∘ Equiv.swap i j) (Equiv.swap i j k) y = update x k y ∘ Equiv.swap i j := by
    rw [update_comp_equiv]; /-> ⊢ … = update (x ∘ ⇑(Equiv.swap i j)) ((Equiv.symm (Equiv.swap i j)) k) y -/ simp
  simp [this, h i j a b, integral_neg]
lemma XX_zero (hF : ∀ a, Trial (F a)) (hf : ∀ a, Trial (f a)) (sk : Skew M F f) (hψ : Test ψ) : ∫ x, XX M F f ψ x * ψ x = 0 := by
  simp only [XX, sum_mul]
  --> ⊢ ∫ (x : Config (n + 1)), ∑ i, Xo M F f i ψ x * ψ x = 0
  rw [integral_finsetSum _ fun i _ => by have := trial_Xo (M := M) hF hf hψ i; /-> i : Fin (n + 1);  x✝ : i ∈ univ;  this : Trial (Xo M F f i ψ)  ⊢ Integrable (fun x => Xo M F f i ψ x * ψ x) volume -/ fun_prop]
  --> ⊢ ∑ i, ∫ (a : Config (n + 1)), Xo M F f i ψ a * ψ a = 0
  simp [Xo_zero' hF hf sk hψ]
end
def Bd (l : Filter (Config 4 → ℝ)) (T : (Config 4 → ℝ) → Config 4 → ℝ) := ∃ C, ∀ᶠ ψ in l, Trial (T ψ) ∧ ∫ x, T ψ x ^ 2 ≤ C
lemma Bd.sum {l} {ι : Type} (s : Finset ι) {T : ι → _} (h : ∀ i, Bd l (T i)) : Bd l fun ψ x => ∑ i ∈ s, T i ψ x := by
  choose C h using h
  --> C : ι → ℝ
  --> h : ∀ (i : ι), ∀ᶠ (ψ : Config 4 → ℝ) in l, Trial (T i ψ) ∧ ∫ (x : Config 4), T i ψ x ^ 2 ≤ C i
  refine ⟨s.card * ∑ i ∈ s, C i, ?_⟩
  --> ⊢ ∀ᶠ (ψ : Config 4 → ℝ) in l, Trial ((fun ψ x => ∑ i ∈ s, T i ψ x) ψ) ∧ ∫ (x : Config 4), (fun ψ x => ∑ i ∈ s, T i ψ x) ψ x ^ 2 ≤ ↑(#s) * ∑ i ∈ s, C i
  filter_upwards [(Filter.eventually_all_finset s).2 fun i _ => h i] with ψ h
  --> ψ : Config 4 → ℝ;  h : ∀ i ∈ s, Trial (T i ψ) ∧ ∫ (x : Config 4), T i ψ x ^ 2 ≤ C i
  --> ⊢ (Trial fun x => ∑ i ∈ s, T i ψ x) ∧ ∫ (x : Config 4), (∑ i ∈ s, T i ψ x) ^ 2 ≤ ↑(#s) * ∑ i ∈ s, C i
  have t := Trial.sum s fun i hi => (h i hi).1
  --> t : Trial fun x => ∑ i ∈ s, T i ψ x
  have I (i) (hi : i ∈ s) : Integrable fun x => T i ψ x ^ 2 := (h i hi).1.memLp.integrable_sq
  refine ⟨t, (integral_mono t.memLp.integrable_sq ((integrable_finsetSum s I).const_mul s.card) fun x => sq_sum_le_card_mul_sum_sq).trans ?_⟩
  --> ⊢ ∫ (x : Config 4), ↑(#s) * ∑ i ∈ s, T i ψ x ^ 2 ≤ ↑(#s) * ∑ i ∈ s, C i
  rw [integral_const_mul, integral_finsetSum s I]; gcongr with i hi; /-> i : ι;  hi : i ∈ s  ⊢ ∫ (a : Config 4), T i ψ a ^ 2 ≤ C i -/ exact (h i hi).2
lemma bd_Xo {l} {T : (Config 4 → ℝ) → Config 4 → ℝ} {C : ℝ} (hF : ∀ a, Trial (F a)) (hf : ∀ a, Trial (f a)) (h : ∀ᶠ ψ : Config 4 → ℝ in l, Test (T ψ : Config 4 → ℝ) ∧ ∫ x, T ψ x ^ 2 ≤ C) (i) :
    Bd l fun ψ => Xo M F f i (T ψ) :=
  Bd.sum _ fun a => ⟨_, h.mono fun ψ h => ⟨trial_hop (hF a) (hf a) h.1, (hop_le (hF a) (hf a) h.1).trans (mul_le_mul_of_nonneg_left h.2 (by positivity))⟩⟩
abbrev Sy := molecule 4 2 nuclei
lemma reg : Regular Sy := regular_molecule _ _ _
def kin (ψ : Config 4 → ℝ) := ∑ i, ∑ k, ∫ x, pd (unitOf i k) ψ x ^ 2
lemma scaled (c : ℝ) : ∃ C, ∀ ψ, Admits (Pauli 2) ψ → C * ∫ x, ψ x ^ 2 ≤ (1-c) * kin ψ / 2 + c * Sy.energy ψ := by
  let S : Particles 4 := ⟨fun _ => 1, fun x => c * Sy.potential x, Pauli 2⟩
  have r : Regular S := Mild.regular (by simp only [S, molecule]; fun_prop) (by simp [S]) (sector_pauli 2)
  obtain ⟨C, h⟩ := r.bounded
  --> C : ℝ;  h : AtLeast S C
  refine ⟨C, fun ψ a => (h.admits r.weight a).trans_eq ?_⟩
  --> ψ : Config 4 → ℝ;  a : Admits (Pauli 2) ψ  ⊢ S.energy ψ = (1 - c) * kin ψ / 2 + c * Sy.energy ψ
  have t := a.trial
  --> t : Trial ψ
  rw [← form_self, ← form_self, form_eq r.weight t t, form_eq reg.weight t t]
  --> ⊢ ∑ i, ∑ k, (∫ (x : Config 4), pd (unitOf i k) ψ x * pd (unitOf i k) ψ x) / (2 * S.mass i) + ∫ (x : Fin 4 → Space), S.potential x * (ψ x * ψ x) = (1 - c) * kin ψ / 2 + c * (∑ i, ∑ k, (∫ (x : Config 4), pd (unitOf i k) ψ x * pd (unitOf i k) ψ x) / (2 * Sy.mass i) + ∫ (x : Fin 4 → Space), Sy.potential x * (ψ x * ψ x))
  simp only [S, mul_assoc c, integral_const_mul, kin, sq, molecule, ← sum_div]; ring
lemma stat (hF : ∀ a, Orb (F a)) (hf : ∀ a, Trial (f a)) (sk : Skew M F f) {d : ℝ} (hd : 0 < d) :
    ∀ᶠ ψ in nearGround Sy, form Sy (XX M F f ψ) ψ ≤ d := by
  have tF := fun a => (hF a).t
  --> tF : ∀ (a : ℕ), Trial (F a)
  have ev := nearGround_state (lt_add_one Sy.groundEnergy)
  --> ev : ∀ᶠ (ψ : (Fin 4 → Space) → ℝ) in nearGround Sy, Sy.IsState ψ ∧ Sy.energy ψ < Sy.groundEnergy + 1
  obtain ⟨C2, h2⟩ := scaled 2
  --> C2 : ℝ
  --> h2 : ∀ (ψ : Config 4 → ℝ), Admits (Pauli 2) ψ → C2 * ∫ (x : Config 4), ψ x ^ 2 ≤ (1 - 2) * kin ψ / 2 + 2 * Sy.energy ψ
  obtain ⟨C1, h1⟩ := scaled (-1)
  --> C1 : ℝ
  --> h1 : ∀ (ψ : Config 4 → ℝ), Admits (Pauli 2) ψ → C1 * ∫ (x : Config 4), ψ x ^ 2 ≤ (1 - -1) * kin ψ / 2 + -1 * Sy.energy ψ
  have e0 : ∀ᶠ ψ in nearGround Sy, Test ψ ∧ ∫ x, ψ x ^ 2 ≤ 1 := ev.mono fun ψ h => ⟨⟨h.1.1, h.1.2.1⟩, h.1.2.2.2.le⟩
  have e1 (j k) : ∀ᶠ ψ in nearGround Sy, Test (pd (unitOf j k) ψ) ∧ ∫ x, pd (unitOf j k) ψ x ^ 2 ≤ 4 * (Sy.groundEnergy+1) - 2 * C2 := by
    filter_upwards [ev, e0] with ψ h ⟨t, _⟩
    --> ψ : Config 4 → ℝ;  h : Sy.IsState ψ ∧ Sy.energy ψ < Sy.groundEnergy + 1;  t : Test ψ
    --> right✝ : ∫ (x : Config 4), ψ x ^ 2 ≤ 1
    refine ⟨by fun_prop, ?_⟩
    --> ⊢ ∫ (x : Config 4), pd (unitOf j k) ψ x ^ 2 ≤ 4 * (Sy.groundEnergy + 1) - 2 * C2
    have a := h2 ψ (t.admits h.1.2.2.1)
    --> a : C2 * ∫ (x : Config 4), ψ x ^ 2 ≤ (1 - 2) * kin ψ / 2 + 2 * Sy.energy ψ
    rw [h.1.2.2.2] at a
    --> a : C2 * 1 ≤ (1 - 2) * kin ψ / 2 + 2 * Sy.energy ψ
    have : ∫ x, pd (unitOf j k) ψ x ^ 2 ≤ kin ψ :=
      le_trans (single_le_sum (f := fun k => ∫ x, pd (unitOf j k) ψ x ^ 2) (fun _ _ => by positivity) (mem_univ k))
        (single_le_sum (f := fun j => ∑ k, ∫ x, pd (unitOf j k) ψ x ^ 2) (fun _ _ => by positivity) (mem_univ j))
    linarith [h.2]
  obtain ⟨B0, b0⟩ : Bd (nearGround Sy) (XX M F f) := Bd.sum _ fun i => bd_Xo tF hf e0 i
  have b1 (j k) : Bd (nearGround Sy) fun ψ x => ∑ i, if j = i then Xo M (fun a => pd (unit k) (F a)) f i ψ x else Xo M F f i (pd (unitOf j k) ψ) x := by
    refine Bd.sum _ fun i => ?_
    --> i : Fin (3 + 1)  ⊢ Bd (nearGround Sy) fun ψ x => …
    split_ifs
    --> h✝ : j = i  ⊢ Bd (nearGround Sy) fun ψ x => Xo M (fun a => pd (unit k) (F a)) f i ψ x
    exacts [bd_Xo (fun a => (hF a).p k) hf e0 i, bd_Xo tF hf (e1 j k) i]
  choose B1 b1 using b1
  --> B1 : Fin (3 + 1) → Fin 3 → ℝ
  --> b1 : ∀ (j : Fin (3 + 1)) (k : Fin 3), ∀ᶠ (ψ : Config 4 → ℝ) in nearGround Sy, Trial ((fun ψ x => …) ψ) ∧ ∫ (x : Config 4), (fun ψ x => ∑ i, if j = i then Xo M (fun a => pd (unit k) (F a)) f i ψ x else Xo M F f i (pd (unitOf j k) ψ) x) ψ x ^ 2 ≤ B1 j k
  obtain ⟨C, hC, cp⟩ : ∃ C, (∑ j, ∑ k, B1 j k) + |C1 + Sy.groundEnergy| * B0 ≤ C ∧ 0 < C := ⟨max _ 1, le_max_left _ _, by positivity⟩
  filter_upwards [e0, b0, Filter.eventually_all.2 fun j => Filter.eventually_all.2 (b1 j),
    nearGround_state (lt_add_of_pos_right Sy.groundEnergy (show 0 < d^2/C by positivity))] with ψ ⟨t, _⟩ b0 b1 ⟨s, e⟩
  --> ψ : Config (3 + 1) → ℝ;  t : Test ψ;  right✝ : ∫ (x : Config 4), ψ x ^ 2 ≤ 1
  --> b0 : Trial (XX M F f ψ) ∧ ∫ (x : Config 4), XX M F f ψ x ^ 2 ≤ B0
  --> b1 : ∀ (i : Fin (3 + 1)) (i_1 : Fin 3), (Trial fun x => ∑ i_2, if i = i_2 then Xo M (fun a => pd (unit i_1) (F a)) f i_2 ψ x else Xo M F f i_2 (pd (unitOf i i_1) ψ) x) ∧ ∫ (x : Config 4), (∑ i_2, if i = i_2 then Xo M (fun a => pd (unit i_1) (F a)) f i_2 ψ x else Xo M F f i_2 (pd (unitOf i i_1) ψ) x) ^ 2 ≤ B1 i i_1
  --> s : Sy.IsState ψ;  e : Sy.energy ψ < Sy.groundEnergy + d ^ 2 / C
  have a : Admits (Pauli 2) (XX M F f ψ) := (smoothable_pauli 2).admits b0.1 (pauli_XX s.2.2.1)
  have pos (u) (hu : Admits Sy.Allowed u) : 0 ≤ form Sy u u - Sy.groundEnergy * ∫ x, u x * u x := by
    simpa [form_self, sq] using (reg.le_groundEnergy_iff.1 le_rfl).admits reg.weight hu
  have cs := (reg.isL2Form.shift Sy.groundEnergy).sq_le pos a (t.admits s.2.2.1)
  --> cs : (form Sy (XX M F f ψ) ψ - Sy.groundEnergy * ∫ (x : Config 4), XX M F f ψ x * ψ x) ^ 2 ≤ (form Sy (XX M F f ψ) (XX M F f ψ) - Sy.groundEnergy * ∫ (x : Config 4), XX M F f ψ x * XX M F f ψ x) * (form Sy ψ ψ - Sy.groundEnergy * ∫ (x : Config 4), ψ x * ψ x)
  have p := pos ψ (t.admits s.2.2.1)
  --> p : 0 ≤ form Sy ψ ψ - Sy.groundEnergy * ∫ (x : Config 4), ψ x * ψ x
  simp only [XX_zero tF hf sk t, form_self, ← sq, s.2.2.2, mul_zero, sub_zero, mul_one] at cs p
  --> cs : form Sy (XX M F f ψ) ψ ^ 2 ≤ (Sy.energy (XX M F f ψ) - Sy.groundEnergy * ∫ (x : Config 4), XX M F f ψ x ^ 2) * (Sy.energy ψ - Sy.groundEnergy)
  --> p : 0 ≤ Sy.energy ψ - Sy.groundEnergy
  have k : kin (XX M F f ψ) ≤ ∑ j, ∑ k, B1 j k := by
    refine sum_le_sum fun j _ => sum_le_sum fun k _ => ?_
    --> j : Fin 4;  x✝¹ : j ∈ univ;  k : Fin 3;  x✝ : k ∈ univ
    --> ⊢ ∫ (x : Config 4), pd (unitOf j k) (XX M F f ψ) x ^ 2 ≤ B1 j k
    simpa only [pd_XX hF hf t, pd_Xo hF hf t] using (b1 j k).2
  have q := mul_le_mul (neg_le_abs (C1 + Sy.groundEnergy)) b0.2 (by positivity) (abs_nonneg _)
  --> q : -(C1 + Sy.groundEnergy) * ∫ (x : Config 4), XX M F f ψ x ^ 2 ≤ |C1 + Sy.groundEnergy| * B0
  refine le_of_sq_le_sq (cs.trans ((mul_le_mul (b := C) (d := d^2/C) (by linarith [h1 _ a]) (by linarith) p cp.le).trans_eq (by field_simp))) hd.le
end W
end
end

-- Module Up
def Up.Facts : Prop :=
  (∀ «k» : ℕ, «k» < (Numerics.«eN») → (∀ «i» : ℕ, «i» < (4 : ℕ) → (∀ «j» : ℕ, «j» < (4 : ℕ) → ((Numerics.«eA» «k» «i» «j») = (Numerics.«eA» «k» «j» «i»))))) ∧
  (∀ «k» : ℕ, «k» < (Numerics.«eN») → (Numerics.psd (4 : ℕ) fun «i» «j» : ℕ => ((Numerics.«eA» «k» «i» «j») - (if («i» = «j») then Numerics.«tiny» else (0 : ℝ))))) ∧
  (∀ «p» : ℕ, «p» < (4 : ℕ) → (∀ «s» : ℕ, «s» < (4 : ℕ) → (∀ «t» : ℕ, «t» < (4 : ℕ) → (∀ «i» : ℕ, «i» < (4 : ℕ) → ((Numerics.«qm_perm» (4 : ℕ) (4 : ℕ) (Numerics.«eI» «p» «s» «t») (Numerics.«qm_perm» (4 : ℕ) (4 : ℕ) (Numerics.«eY» «s») «i»)) = (Numerics.«qm_perm» (4 : ℕ) (4 : ℕ) (Numerics.«eY» «t») (Numerics.«qm_perm» (4 : ℕ) (2 : ℕ) «p» «i»))))))) ∧
  (((∑ «a» ∈ Finset.range (Numerics.«eN»), (Numerics.«eRow» «a»))) < (0 : ℝ)) ∧
  True
section
open QM Finset Numerics QM.ECG
noncomputable section
namespace W
def ax (z : ℝ) : Space := !₂[0, 0, z]
lemma nsq (x : Space) : ‖x‖ ^ 2 = x 0 ^ 2 + x 1 ^ 2 + x 2 ^ 2 := by simp [EuclideanSpace.norm_sq_eq, Fin.sum_univ_three]
lemma sum_nuc (F : ℝ × Space → ℝ) : (nuclei.map F).sum = ∑ a ∈ range 5, F (nZ a, ax (nC a)) := by
  simp [nuclei, sum_range_succ, nZ, nC, ax, add_assoc]
lemma ainv_eq (u x : ℝ) : ainv u x = qm_avg_inv u (x ^ 2) := by
  unfold ainv; split_ifs with h; swap; /-> h : ¬tiny < |x|  ⊢ qm_avg_inv u (x ^ 2) = qm_avg_inv u (x ^ 2) -/ rfl
  --> h : tiny < |x|  ⊢ erf (x / √u) / x = qm_avg_inv u (x ^ 2)
  have hx : x ≠ 0 := by rintro rfl; /-> h : tiny < |0|  ⊢ False -/ norm_num [tiny] at h
  rw [div_eq_inv_mul x, ← softCoulomb_eq_erf _ hx, softCoulomb_eq_boys, qm_avg_inv, Real.sqrt_mul Real.pi_pos.le]
  --> ⊢ 2 * (√u)⁻¹ / √Real.pi * boys 0 ((√u)⁻¹ ^ 2 * x ^ 2) = 2 / (√Real.pi * √u) * boys 0 (x ^ 2 / u)
  rcases le_total 0 u with h | h
  --> h : 0 ≤ u
  · rw [inv_pow, Real.sq_sqrt h]; congr 1; ring; congr 1; /-> ⊢ u⁻¹ * x ^ 2 = x ^ 2 / u -/ ring
  --> h : u ≤ 0
  · simp [Real.sqrt_eq_zero_of_nonpos h]
def es (a i k : ℕ) : ℝ := if k = 2 then eS a i else 0
def eg (a : ℕ) := gauss (square 4 (eA a)) (points 4 (es a))
lemma eEl_eq {a b} (ha : (square 4 (eA a)).PosDef) (hb : (square 4 (eA b)).PosDef) (p) :
    eEl a b p = form Sy (eg a) (fun x => eg b (x ∘ (spinPerm 4 4 p).symm)) - (eU + nuclearRepulsion nuclei) * ∫ x, eg a x * eg b (x ∘ (spinPerm 4 4 p).symm) := by
  obtain ⟨hB, e⟩ := permute_tables hb (q := qm_perm 4 4 p) (spinPerm_val (up := 4) p) (es b)
  --> hB : (square 4 fun i j => eA b (qm_perm 4 4 p i) (qm_perm 4 4 p j)).PosDef
  --> e : ∀ (x : Fin 4 → Space), gauss (square 4 (eA b)) (points 4 (es b)) (x ∘ ⇑(Equiv.symm (spinPerm 4 4 p))) = gauss (square 4 fun i j => eA b (qm_perm 4 4 p i) (qm_perm 4 4 p j)) (points 4 fun i => es b (qm_perm 4 4 p i)) x
  simp only [eg, e]
  --> ⊢ eEl a b p = (form Sy (gauss (square 4 (eA a)) (points 4 (es a))) fun x => gauss (square 4 fun i j => eA b (qm_perm 4 4 p i) (qm_perm 4 4 p j)) (points 4 fun i => es b (qm_perm 4 4 p i)) x) - (eU + nuclearRepulsion nuclei) * ∫ (x : Config 4), gauss (square 4 (eA a)) (points 4 (es a)) x * gauss (square 4 fun i j => eA b (qm_perm 4 4 p i) (qm_perm 4 4 p j)) (points 4 fun i => es b (qm_perm 4 4 p i)) x
  rw [form_gauss reg.weight ha hB, integral_gauss_mul ha hB, avg_molecule (ha.add hB).inv]
  unfold eEl; extract_lets q C C1 C2 C3 K r m y
  --> q : ℕ → ℕ;  C C1 C2 C3 K : ℕ → ℕ → ℝ;  r m y : ℕ → ℝ  ⊢ (long)
  obtain ⟨e1, e2, e3, e4⟩ := of_tables ha hB (es a) (fun i => es b (qm_perm 4 4 p i)) C K (fun i k => if k = 2 then m i else 0) rfl rfl (by
    --> ⊢ (fun i k => if k = 2 then m i else 0) = fun i k => ∑ j ∈ range 4, K i j * ∑ l ∈ range 4, (eA a j l * es a l k + eA b (qm_perm 4 4 p j) (qm_perm 4 4 p l) * es b (qm_perm 4 4 p l) k)
    funext i k; /-> i k : ℕ  ⊢ (if k = 2 then m i else 0) = … -/ by_cases h : k = 2 <;> simp [es, h, m, r, q])
  --> e1 : (square 4 (eA a) + square 4 fun i j => eA b (qm_perm 4 4 p i) (qm_perm 4 4 p j))⁻¹ = square 4 K
  --> e2 : centre (square 4 (eA a)) (square 4 fun i j => eA b (qm_perm 4 4 p i) (qm_perm 4 4 p j)) (points 4 (es a)) (points 4 fun i => es b (qm_perm 4 4 p i)) = points 4 fun i k => if k = 2 then m i else 0
  --> e3 : overlap (square 4 (eA a)) (square 4 fun i j => eA b (qm_perm 4 4 p i) (qm_perm 4 4 p j)) (points 4 (es a)) (points 4 fun i => es b (qm_perm 4 4 p i)) = Real.exp (∑ i ∈ range 4, ∑ k ∈ range 3, (es a i k - es b (qm_perm 4 4 p i) k) * ∑ j ∈ range 4, eA a i j * ((if k = 2 then m j else 0) - es a j k)) * √(Real.pi ^ 4 / ∏ k ∈ range 4, eliminate C k k k) ^ 3
  --> e4 : ∀ (i : Fin 4), kineticRatio (square 4 (eA a)) (square 4 fun i j => eA b (qm_perm 4 4 p i) (qm_perm 4 4 p j)) (points 4 (es a)) (points 4 fun i => es b (qm_perm 4 4 p i)) i = 3 * ∑ j ∈ range 4, eA a (↑i) j * ∑ l ∈ range 4, K j l * eA b (qm_perm 4 4 p ↑i) (qm_perm 4 4 p l) - 2 * ∑ k ∈ range 3, (∑ j ∈ range 4, eA a (↑i) j * ((if k = 2 then m j else 0) - es a j k)) ^ 2
  --> ⊢ (long)
  have d : ∏ k ∈ range 4, eliminate C k k k = C 0 0 * C1 1 1 * C2 2 2 * C3 3 3 := by
    simp only [prod_range_succ, prod_range_zero, one_mul]; /-> ⊢ eliminate C 0 0 0 * eliminate C 1 1 1 * eliminate C 2 2 2 * eliminate C 3 3 3 = C 0 0 * C1 1 1 * C2 2 2 * C3 3 3 -/ rfl
  have io (i : Fin 4) (F : ℕ → ℝ) : ∑ j ∈ range i, F j = ∑ j ∈ Iio i, F j := by
    rw [← Nat.Iio_eq_range, ← Fin.map_valEmbedding_Iio, sum_map]; /-> ⊢ ∑ x < i, F (Fin.valEmbedding x) = ∑ j < i, F ↑j -/ rfl
  rw [e1, e2, e3, d, show ∀ o k v n u : ℝ, o * (k + (v + n)) - (u + n) * o = o * (k + v - u) by intros; /-> o✝ k✝ v✝ n✝ u✝ : ℝ  ⊢ o✝ * (k✝ + (v✝ + n✝)) - (u✝ + n✝) * o✝ = o✝ * (k✝ + v✝ - u✝) -/ ring]
  clear_value m K
  refine congrArg₂ (· * ·) ?_ (congrArg (· - eU) (congrArg₂ (· + ·) ?_ ?_))
  --> ⊢ Real.exp (∑ i ∈ range 4, (eS a i - eS b (q i)) * y i) * √(Real.pi ^ 4 / (C 0 0 * C1 1 1 * C2 2 2 * C3 3 3)) ^ 3 = Real.exp (∑ i ∈ range 4, ∑ k ∈ range 3, (es a i k - es b (qm_perm 4 4 p i) k) * ∑ j ∈ range 4, eA a i j * ((if k = 2 then m j else 0) - es a j k)) * √(Real.pi ^ 4 / (C 0 0 * C1 1 1 * C2 2 2 * C3 3 3)) ^ 3
  · simp [es, y, q, sum_range_succ _ 2, sum_range_succ _ 1]
  --> ⊢ ∑ i ∈ range 4, (3 * ∑ j ∈ range 4, eA a i j * ∑ l ∈ range 4, K j l * eA b (q i) (q l) - 2 * y i ^ 2) = ∑ i, kineticRatio (square 4 (eA a)) … (points 4 (es a)) … i / Sy.mass i
  · rw [sum_range]; sc; /-> x✝¹ : Fin 4;  x✝ : x✝¹ ∈ univ  ⊢ 3 * ∑ j ∈ range 4, eA a (↑x✝¹) j * ∑ l ∈ range 4, K j l * eA b (q ↑x✝¹) (q l) - 2 * y ↑x✝¹ ^ 2 = kineticRatio (square 4 (eA a)) … (points 4 (es a)) … x✝¹ / Sy.mass x✝¹ -/ simp [e4, molecule, es, y, q, sum_range_succ _ 2, sum_range_succ _ 1]
  · rw [sum_range]; sc; rw [io, sum_nuc]; /-> x✝¹ : Fin 4;  x✝ : x✝¹ ∈ univ  ⊢ (long) -/ simp [ainv_eq, nsq, points, ax, square]
lemma tri (n) (c : ℕ → ℝ) (H : ℕ → ℕ → ℝ) (h : ∀ a < n, ∀ b < n, H a b = H b a) :
    ∑ a ∈ range n, ∑ b ∈ range n, c a * H a b * c b = ∑ a ∈ range n, c a * (H a a * c a + 2 * ∑ b ∈ range a, H a b * c b) := by
  induction n with
  --> h : ∀ a < 0, ∀ b < 0, H a b = H b a
  --> ⊢ ∑ a ∈ range 0, ∑ b ∈ range 0, c a * H a b * c b = ∑ a ∈ range 0, …
  | zero => simp
  | succ n ih =>
    --> ih : (∀ a < n, ∀ b < n, H a b = H b a) → ∑ a ∈ range n, ∑ b ∈ range n, c a * H a b * c b = ∑ a ∈ range n, c a * (H a a * c a + 2 * ∑ b ∈ range a, H a b * c b)
    --> h : ∀ a < n + 1, ∀ b < n + 1, H a b = H b a
    --> ⊢ ∑ a ∈ range (n + 1), ∑ b ∈ range (n + 1), c a * H a b * c b = ∑ a ∈ range (n + 1), …
    simp only [sum_range_succ, sum_add_distrib]
    --> ⊢ ∑ x ∈ range n, ∑ b ∈ range n, c x * H x b * c b + ∑ b ∈ range n, c n * H n b * c b + (∑ x ∈ range n, c x * H x n * c n + c n * H n n * c n) = ∑ a ∈ range n, … + c n * (H n n * c n + 2 * ∑ b ∈ range n, H n b * c b)
    rw [ih fun a _ b _ => h a (by omega) b (by omega), show ∑ a ∈ range n, c a * H a n * c n = ∑ a ∈ range n, c n * H n a * c a from
      sum_congr rfl fun a ha => by rw [h a (by grind) n (by omega)]; /-> a : ℕ;  ha : a ∈ range n  ⊢ c a * H n a * c n = c n * H n a * c a -/ ring]
    --> ⊢ … + ∑ b ∈ range n, c n * H n b * c b + (∑ a ∈ range n, c n * H n a * c a + c n * H n n * c n) = ∑ a ∈ range n, c a * (H a a * c a + 2 * ∑ b ∈ range a, H a b * c b) + …
    simp only [mul_assoc, ← mul_sum]; /-> ⊢ … + c n * ∑ i ∈ range n, H n i * c i + (c n * ∑ i ∈ range n, H n i * c i + c n * (H n n * c n)) = … -/ ring
def RR (σ : Equiv.Perm (Fin 4)) (f : Config 4 → ℝ) (x : Config 4) := f (x ∘ σ.symm)
lemma tRR {f} (h : Trial f) (σ) : Trial (RR σ f) := h.comp (.perm _)
def eh (a : ℕ) (x : Config 4) := ∑ s ∈ range 4, 1 * RR (spinPerm 4 4 (eY s)) (eg a) x
lemma RR_inv (σ τ f g) : form Sy (RR σ f) (RR (τ * σ) g) = form Sy f (RR τ g) ∧ ∫ x, RR σ f x * RR (τ * σ) g x = ∫ x, f x * RR τ g x := by
  refine ⟨Antisymmetry.form_permute (S := Sy) σ.symm (fun _ => rfl) (molecule_potential_comp _ _) f (RR τ g), ?_⟩
  --> ⊢ ∫ (x : Config 4), RR σ f x * RR (τ * σ) g x = ∫ (x : Config 4), f x * RR τ g x
  exact (volume_measurePreserving_piCongrLeft (fun _ : Fin 4 => Space) σ.symm).symm.integral_comp' fun x => f x * RR τ g x
lemma upper (h : Up.Facts) : Sy.groundEnergy < eU + nuclearRepulsion nuclei := by
  obtain ⟨h1, h2, h4, h3, -⟩ := h
  --> h1 : ∀ k < eN, ∀ i < 4, ∀ j < 4, eA k i j = eA k j i
  --> h2 : ∀ k < eN, psd 4 fun i j => eA k i j - if i = j then tiny else 0
  --> h4 : ∀ p < 4, ∀ s < 4, ∀ t < 4, ∀ i < 4, qm_perm 4 4 (eI p s t) (qm_perm 4 4 (eY s) i) = qm_perm 4 4 (eY t) (qm_perm 4 2 p i)
  --> h3 : ∑ a ∈ range eN, eRow a < 0
  have P (a) (ha : a < eN) := posDef_square (by norm_num [tiny]) (h1 a ha) (h2 a ha)
  --> P : ∀ a < eN, (square 4 (eA a)).PosDef
  have t0 (a) (ha : a < eN) (σ) : Trial (RR σ (eg a)) := tRR (trial_gauss (P a ha) _) σ
  have t (a) (ha : a < eN) : Trial (eh a) := Trial.sum _ fun s _ => by simpa using t0 a ha _
  have ad (a) (ha : a < eN) : Admits Sy.Allowed (antisym 2 (eh a)) := (smoothable_pauli 2).admits (trial_antisym 2 (t a ha)) (pauli_antisym _ _)
  have F := reg.isL2Form.shift (eU + nuclearRepulsion nuclei)
  --> F : IsForm (Admits Sy.Allowed) fun f g => form Sy f g - (eU + nuclearRepulsion nuclei) * ∫ (x : Config 4), f x * g x
  have e (a) (ha : a < eN) (b) (hb : b < eN) : form Sy (antisym 2 (eh a)) (antisym 2 (eh b)) - (eU + nuclearRepulsion nuclei) * ∫ x, antisym 2 (eh a) x * antisym 2 (eh b) x = 4 * eH a b := by
    rw [form_antisym reg.weight (fun _ _ => rfl) (fun _ _ => molecule_potential_comp _ _ _) (t a ha) (t b hb), integral_antisym (t a ha).memLp (t b hb).memLp,
      show qm_perms 4 2 = 4 by simp [qm_perms, qm_choices]]
    --> ⊢ (↑4 * ∑ p ∈ range 4, qm_perm_sign 4 2 p * form Sy (eh a) fun x => eh b (x ∘ ⇑(Equiv.symm (spinPerm 4 2 p)))) - (eU + nuclearRepulsion nuclei) * (↑4 * ∑ p ∈ range 4, qm_perm_sign 4 2 p * ∫ (x : Config 4), eh a x * eh b (x ∘ ⇑(Equiv.symm (spinPerm 4 2 p)))) = 4 * eH a b
    simp only [eH]; push_cast
    --> ⊢ (4 * …) - (eU + nuclearRepulsion nuclei) * (4 * …) = 4 * ∑ x ∈ range 4, qm_perm_sign 4 2 x * ∑ x_1 ∈ range 4, ∑ x_2 ∈ range 4, eEl a b (eI x x_1 x_2)
    rw [mul_left_comm, ← mul_sub, mul_sum, ← sum_sub_distrib]; congr 1
    --> ⊢ ∑ x ∈ range 4, ((qm_perm_sign 4 2 x * form Sy (eh a) fun x_1 => eh b (x_1 ∘ ⇑(Equiv.symm (spinPerm 4 2 x)))) - (eU + nuclearRepulsion nuclei) * (qm_perm_sign 4 2 x * ∫ (x_1 : Config 4), eh a x_1 * eh b (x_1 ∘ ⇑(Equiv.symm (spinPerm 4 2 x))))) = …
    refine sum_congr rfl fun p hp => ?_
    --> p : ℕ;  hp : p ∈ range 4
    --> ⊢ (qm_perm_sign 4 2 p * form Sy (eh a) fun x => eh b (x ∘ ⇑(Equiv.symm (spinPerm 4 2 p)))) - (eU + nuclearRepulsion nuclei) * (qm_perm_sign 4 2 p * ∫ (x : Config 4), eh a x * eh b (x ∘ ⇑(Equiv.symm (spinPerm 4 2 p)))) = qm_perm_sign 4 2 p * ∑ x ∈ range 4, ∑ x_1 ∈ range 4, eEl a b (eI p x x_1)
    rw [mul_left_comm, ← mul_sub]; congr 1
    --> ⊢ (form Sy (eh a) …) - (eU + nuclearRepulsion nuclei) * … = …
    have r (x) : eh b (x ∘ (spinPerm 4 2 p).symm) = ∑ s ∈ range 4, 1 * RR (spinPerm 4 4 (eY s) * spinPerm 4 2 p) (eg b) x := rfl
    simp only [r]; unfold eh
    --> ⊢ (form Sy (fun x => ∑ s ∈ range 4, 1 * RR (spinPerm 4 4 (eY s)) (eg a) x) fun x => ∑ s ∈ range 4, 1 * RR (spinPerm 4 4 (eY s) * spinPerm 4 2 p) (eg b) x) - (eU + nuclearRepulsion nuclei) * ∫ (x : Config 4), (∑ s ∈ range 4, 1 * RR (spinPerm 4 4 (eY s)) (eg a) x) * ∑ s ∈ range 4, 1 * RR (spinPerm 4 4 (eY s) * spinPerm 4 2 p) (eg b) x = …
    rw [form_sum_sum reg.weight _ _ _ _ (fun _ _ => t0 a ha _) (fun _ _ => t0 b hb _),
      integral_sum_mul_sum _ _ _ _ (fun _ _ _ _ => (t0 a ha _).memLp.integrable_mul (t0 b hb _).memLp (p := 2) (q := 2))]
    --> ⊢ ∑ i ∈ range 4, ∑ j ∈ range 4, 1 * form Sy (RR (spinPerm 4 4 (eY i)) (eg a)) (RR (spinPerm 4 4 (eY j) * spinPerm 4 2 p) (eg b)) * 1 - (eU + nuclearRepulsion nuclei) * ∑ i ∈ range 4, ∑ j ∈ range 4, (1 * ∫ (x : Config 4), RR (spinPerm 4 4 (eY i)) (eg a) x * RR (spinPerm 4 4 (eY j) * spinPerm 4 2 p) (eg b) x) * 1 = …
    simp only [mul_sum, ← sum_sub_distrib, one_mul, mul_one]
    --> ⊢ ∑ x ∈ range 4, ∑ x_1 ∈ range 4, (form Sy (RR (spinPerm 4 4 (eY x)) (eg a)) (RR (spinPerm 4 4 (eY x_1) * spinPerm 4 2 p) (eg b)) - (eU + nuclearRepulsion nuclei) * ∫ (x_2 : Config 4), RR (spinPerm 4 4 (eY x)) (eg a) x_2 * RR (spinPerm 4 4 (eY x_1) * spinPerm 4 2 p) (eg b) x_2) = …
    refine sum_congr rfl fun s hs => sum_congr rfl fun u hu => ?_
    --> s : ℕ;  hs : s ∈ range 4;  u : ℕ;  hu : u ∈ range 4
    --> ⊢ form Sy (RR (spinPerm 4 4 (eY s)) (eg a)) (RR (spinPerm 4 4 (eY u) * spinPerm 4 2 p) (eg b)) - (eU + nuclearRepulsion nuclei) * ∫ (x : Config 4), RR (spinPerm 4 4 (eY s)) (eg a) x * RR (spinPerm 4 4 (eY u) * spinPerm 4 2 p) (eg b) x = eEl a b (eI p s u)
    have : spinPerm 4 4 (eI p s u) * spinPerm 4 4 (eY s) = spinPerm 4 4 (eY u) * spinPerm 4 2 p := by
      ext i; simp only [Equiv.Perm.mul_apply, spinPerm_val]; /-> i : Fin 4  ⊢ qm_perm 4 4 (eI p s u) (qm_perm 4 4 (eY s) ↑i) = qm_perm 4 4 (eY u) (qm_perm 4 2 p ↑i) -/ exact h4 p (mem_range.1 hp) s (mem_range.1 hs) u (mem_range.1 hu) i i.2
    rw [← this, (RR_inv ..).1, (RR_inv ..).2, eEl_eq (P a ha) (P b hb)]; /-> ⊢ form Sy (eg a) (RR (spinPerm 4 4 (eI p s u)) (eg b)) - (eU + nuclearRepulsion nuclei) * ∫ (x : Config 4), eg a x * RR (spinPerm 4 4 (eI p s u)) (eg b) x = (form Sy (eg a) fun x => eg b (x ∘ ⇑(Equiv.symm (spinPerm 4 4 (eI p s u))))) - (eU + nuclearRepulsion nuclei) * ∫ (x : Config 4), eg a x * eg b (x ∘ ⇑(Equiv.symm (spinPerm 4 4 (eI p s u)))) -/ rfl
  refine reg.groundEnergy_lt (φ := ∑ a ∈ range eN, eC a • antisym 2 (eh a)) (by apply F.toIsSubspace.sum; intro a ha; exact ad a (by simpa using ha)) ?_
  --> ⊢ Sy.energy (∑ a ∈ range eN, eC a • antisym 2 (eh a)) < (eU + nuclearRepulsion nuclei) * ∫ (x : Config 4), (∑ a ∈ range eN, eC a • antisym 2 (eh a)) x ^ 2
  have x := F.expand ad eC eC
  rw [sum_congr (s₁ := range eN) rfl fun a ha => sum_congr rfl fun b hb => (by rw [e a (mem_range.1 ha) b (mem_range.1 hb)]; ring :
    eC a * (form Sy (antisym 2 (eh a)) (antisym 2 (eh b)) - (eU + nuclearRepulsion nuclei) * ∫ x, antisym 2 (eh a) x * antisym 2 (eh b) x) * eC b = 4 * (eC a * eH a b * eC b))] at x
  --> x : form Sy (∑ i ∈ range eN, eC i • antisym 2 (eh i)) (∑ i ∈ range eN, eC i • antisym 2 (eh i)) - (eU + nuclearRepulsion nuclei) * ∫ (x : Config 4), (∑ i ∈ range eN, eC i • antisym 2 (eh i)) x * (∑ i ∈ range eN, eC i • antisym 2 (eh i)) x = ∑ a ∈ range eN, ∑ b ∈ range eN, 4 * (eC a * eH a b * eC b)
  simp only [← mul_sum, ← sq, form_self] at x
  --> x : Sy.energy … - (eU + nuclearRepulsion nuclei) * ∫ (x : Config 4), … ^ 2 = 4 * ∑ i ∈ range eN, ∑ i_1 ∈ range eN, eC i * eH i i_1 * eC i_1
  rw [tri _ _ _ fun a ha b hb => by linarith [e a ha b hb, e b hb a ha, F.symm _ _ (ad a ha) (ad b hb)]] at x
  --> x : … = 4 * ∑ a ∈ range eN, eC a * (eH a a * eC a + 2 * ∑ b ∈ range a, eH a b * eC b)
  unfold eRow at h3; /-> h3 : ∑ a ∈ range eN, eC a * (eH a a * eC a + 2 * ∑ b ∈ range a, eH a b * eC b) < 0 -/ linarith
end W
end
end

-- Module Gau
def Gau.Facts : Prop :=
  (((0 : ℝ) < (Numerics.«pP» (0 : ℕ))) ∧ (((0 : ℝ) < (Numerics.«pP» (1 : ℕ))) ∧ (((0 : ℝ) < (Numerics.«pP» (2 : ℕ))) ∧ (((0 : ℕ) < (Numerics.«pM»)) ∧ (((Numerics.«pG» (0 : ℕ)) = (0 : ℝ)) ∧ (((Numerics.«pG» (Numerics.«pM»)) = (0 : ℝ)) ∧ ((Numerics.«vE» (Numerics.«vN»)) = (0 : … (the rest restates the numerics in Lean)
section
open QM Finset Numerics Real
noncomputable section
namespace W
lemma ex0 (h : ℝ) (i j t : ℕ) : ((i+j+t) % 2 = 1 → qm_expansion i j t h 0 0 = 0) ∧ qm_expansion i j t h 0 0 = qm_expansion i j t 1 0 0 * h ^ ((i+j+t)/2) := by
  have st (n : ℕ) (e e' : ℕ → ℝ) (H : ∀ t, ((n+t) % 2 = 1 → e t = 0) ∧ e t = e' t * h ^ ((n+t)/2)) (t) :
      ((n+1+t) % 2 = 1 → Gaussian.raise h 0 e t = 0) ∧ Gaussian.raise h 0 e t = Gaussian.raise 1 0 e' t * h ^ ((n+1+t)/2) := by
    unfold Gaussian.raise
    --> ⊢ ((n + 1 + t) % 2 = 1 → (if t = 0 then 0 else h * e (t - 1)) + 0 * e t + (↑t + 1) * e (t + 1) = 0) ∧ (if t = 0 then 0 else h * e (t - 1)) + 0 * e t + (↑t + 1) * e (t + 1) = ((if t = 0 then 0 else 1 * e' (t - 1)) + 0 * e' t + (↑t + 1) * e' (t + 1)) * h ^ ((n + 1 + t) / 2)
    constructor
    --> ⊢ (n + 1 + t) % 2 = 1 → (if t = 0 then 0 else h * e (t - 1)) + 0 * e t + (↑t + 1) * e (t + 1) = 0
    · intro o; rw [(H (t+1)).1 (by omega)]; split_ifs; simp; rw [(H (t-1)).1 (by omega)]; /-> o : (n + 1 + t) % 2 = 1;  h✝ : ¬t = 0  ⊢ h * 0 + 0 * e t + (↑t + 1) * 0 = 0 -/ simp
    --> ⊢ (if t = 0 then 0 else h * e (t - 1)) + 0 * e t + (↑t + 1) * e (t + 1) = ((if t = 0 then 0 else 1 * e' (t - 1)) + 0 * e' t + (↑t + 1) * e' (t + 1)) * h ^ ((n + 1 + t) / 2)
    · rw [(H (t+1)).2, (H (t-1)).2, show n+(t+1) = n+1+t by omega]; split_ifs; /-> h✝ : t = 0  ⊢ 0 + 0 * e t + (↑t + 1) * (e' (t + 1) * h ^ ((n + 1 + t) / 2)) = (0 + 0 * e' t + (↑t + 1) * e' (t + 1)) * h ^ ((n + 1 + t) / 2) -/ ring
      --> h✝ : ¬t = 0
      --> ⊢ h * (e' (t - 1) * h ^ ((n + (t - 1)) / 2)) + 0 * e t + (↑t + 1) * (e' (t + 1) * h ^ ((n + 1 + t) / 2)) = (1 * e' (t - 1) + 0 * e' t + (↑t + 1) * e' (t + 1)) * h ^ ((n + 1 + t) / 2)
      rw [show (n+1+t)/2 = (n+(t-1))/2+1 by omega]; /-> ⊢ … + (↑t + 1) * (e' (t + 1) * h ^ ((n + (t - 1)) / 2 + 1)) = … * h ^ ((n + (t - 1)) / 2 + 1) -/ ring
  induction i generalizing t with
  --> ih : ∀ (t : ℕ), ((i + j + t) % 2 = 1 → qm_expansion i j t h 0 0 = 0) ∧ qm_expansion i j t h 0 0 = qm_expansion i j t 1 0 0 * h ^ ((i + j + t) / 2)
  --> ⊢ ((i + 1 + j + t) % 2 = 1 → qm_expansion (i + 1) j t h 0 0 = 0) ∧ qm_expansion (i + 1) j t h 0 0 = qm_expansion (i + 1) j t 1 0 0 * h ^ ((i + 1 + j + t) / 2)
  | succ i ih => rw [Gaussian.expansion_left, Gaussian.expansion_left, Nat.add_right_comm i 1 j]; /-> ⊢ ((i + j + 1 + t) % 2 = 1 → Gaussian.raise h 0 (fun x => qm_expansion i j x h 0 0) t = 0) ∧ Gaussian.raise h 0 (fun x => qm_expansion i j x h 0 0) t = Gaussian.raise 1 0 (fun x => qm_expansion i j x 1 0 0) t * h ^ ((i + j + 1 + t) / 2) -/ exact st _ _ _ ih t
  --> ⊢ ((0 + j + t) % 2 = 1 → qm_expansion 0 j t h 0 0 = 0) ∧ qm_expansion 0 j t h 0 0 = qm_expansion 0 j t 1 0 0 * h ^ ((0 + j + t) / 2)
  | zero => induction j generalizing t with
    --> ih : ∀ (t : ℕ), ((0 + j + t) % 2 = 1 → qm_expansion 0 j t h 0 0 = 0) ∧ qm_expansion 0 j t h 0 0 = qm_expansion 0 j t 1 0 0 * h ^ ((0 + j + t) / 2)
    --> ⊢ ((0 + (j + 1) + t) % 2 = 1 → qm_expansion 0 (j + 1) t h 0 0 = 0) ∧ qm_expansion 0 (j + 1) t h 0 0 = qm_expansion 0 (j + 1) t 1 0 0 * h ^ ((0 + (j + 1) + t) / 2)
    | succ j ih => rw [Gaussian.expansion_right, Gaussian.expansion_right]; /-> ⊢ ((0 + (j + 1) + t) % 2 = 1 → Gaussian.raise h 0 (fun x => qm_expansion 0 j x h 0 0) t = 0) ∧ Gaussian.raise h 0 (fun x => qm_expansion 0 j x h 0 0) t = Gaussian.raise 1 0 (fun x => qm_expansion 0 j x 1 0 0) t * h ^ ((0 + (j + 1) + t) / 2) -/ exact st (0+j) _ _ ih t
    --> ⊢ ((0 + 0 + t) % 2 = 1 → qm_expansion 0 0 t h 0 0 = 0) ∧ qm_expansion 0 0 t h 0 0 = qm_expansion 0 0 t 1 0 0 * h ^ ((0 + 0 + t) / 2)
    | zero => unfold qm_expansion; cases t <;> simp
def gz (a z : ℝ) (i j k : ℕ) := gto a (ax z) ![i, j, k]
lemma gz_ov {a b : ℝ} (h : 0 < a + b) (z w i j k l m n) : ∫ x, gz a z i j k x * gz b w l m n x =
    if (i+l)%2 + (j+m)%2 = 0 then mom2 i l j m * gov1 a z k b w n ((i+l)/2+(j+m)/2) else 0 := by
  have g (e) : gov1 a z k b w n e = exp (-(a*b/(a+b)) * (z-w)^2) * √(1/(a+b)) * (1/(a+b))^(e+1) * qm_expansion k n 0 (1 / (2 * (a + b))) (b * (w-z) / (a + b)) (a * (z - w) / (a + b)) := by
    simp only [gov1]; rw [show -(a * b * (1/(a+b)) * (w-z) * (w-z)) = -(a*b/(a+b)) * (z-w)^2 by ring]
    --> ⊢ (if k + n = 0 then … else rexp (-(a * b / (a + b)) * (z - w) ^ 2) * √(1 / (a + b)) * (1 / (a + b)) ^ (e + 1) * …) = rexp (-(a * b / (a + b)) * (z - w) ^ 2) * √(1 / (a + b)) * (1 / (a + b)) ^ (e + 1) * qm_expansion k n 0 (1 / (2 * (a + b))) (b * (w - z) / (a + b)) (a * (z - w) / (a + b))
    split_ifs with h; swap; /-> h : ¬k + n = 0  ⊢ rexp (-(a * b / (a + b)) * (z - w) ^ 2) * √(1 / (a + b)) * (1 / (a + b)) ^ (e + 1) * qm_expansion k n 0 (1 / (2 * (a + b))) (b * (w - z) / (a + b)) (a * (z - w) / (a + b)) = rexp (-(a * b / (a + b)) * (z - w) ^ 2) * √(1 / (a + b)) * (1 / (a + b)) ^ (e + 1) * qm_expansion k n 0 (1 / (2 * (a + b))) (b * (w - z) / (a + b)) (a * (z - w) / (a + b)) -/ rfl
    --> h : k + n = 0
    --> ⊢ rexp (-(a * b / (a + b)) * (z - w) ^ 2) * √(1 / (a + b)) * (1 / (a + b)) ^ (e + 1) = rexp (-(a * b / (a + b)) * (z - w) ^ 2) * √(1 / (a + b)) * (1 / (a + b)) ^ (e + 1) * qm_expansion k n 0 (1 / (2 * (a + b))) (b * (w - z) / (a + b)) (a * (z - w) / (a + b))
    obtain ⟨rfl, rfl⟩ : k = 0 ∧ n = 0 := by omega
    --> ⊢ … = … * qm_expansion 0 0 0 (1 / (2 * (a + b))) (b * (w - z) / (a + b)) (a * (z - w) / (a + b))
    rw [qm_expansion]; simp
  rw [gz, gz, gto_overlap h, Fin.prod_univ_three, g]
  change qm_overlap a 0 i b 0 l * qm_overlap a 0 j b 0 m * qm_overlap a z k b w n = _
  --> ⊢ qm_overlap a 0 i b 0 l * qm_overlap a 0 j b 0 m * qm_overlap a z k b w n = if (i + l) % 2 + (j + m) % 2 = 0 then mom2 i l j m * (rexp (-(a * b / (a + b)) * (z - w) ^ 2) * √(1 / (a + b)) * (1 / (a + b)) ^ ((i + l) / 2 + (j + m) / 2 + 1) * qm_expansion k n 0 (1 / (2 * (a + b))) (b * (w - z) / (a + b)) (a * (z - w) / (a + b))) else 0
  simp only [qm_overlap, qm_product, sub_self, mul_zero, zero_div, zero_pow two_ne_zero, exp_zero]
  --> ⊢ 1 * qm_expansion i l 0 (1 / (2 * (a + b))) 0 0 * √(π / (a + b)) * (1 * qm_expansion j m 0 (1 / (2 * (a + b))) 0 0 * √(π / (a + b))) * (… * … * √(π / (a + b))) = if (i + l) % 2 + (j + m) % 2 = 0 then mom2 i l j m * (rexp (-(a * b / (a + b)) * (z - w) ^ 2) * √(1 / (a + b)) * (1 / (a + b)) ^ ((i + l) / 2 + (j + m) / 2 + 1) * qm_expansion k n 0 (1 / (2 * (a + b))) (b * (w - z) / (a + b)) (a * (z - w) / (a + b))) else 0
  generalize qm_expansion k n 0 _ _ _ = E
  --> E : ℝ
  --> ⊢ … * (… * E * √(π / (a + b))) = if (i + l) % 2 + (j + m) % 2 = 0 then mom2 i l j m * (… * E) else 0
  generalize exp _ = X
  --> X : ℝ
  --> ⊢ … * (X * E * √(π / (a + b))) = if (i + l) % 2 + (j + m) % 2 = 0 then mom2 i l j m * (X * √(1 / (a + b)) * … * E) else 0
  generalize a + b = p at *
  --> p : ℝ;  h : 0 < p
  --> g : ∀ (e : ℕ), gov1 a z k b w n e = rexp (-(a * b / p) * (z - w) ^ 2) * √(1 / p) * (1 / p) ^ (e + 1) * qm_expansion k n 0 (1 / (2 * p)) (b * (w - z) / p) (a * (z - w) / p)
  --> ⊢ 1 * qm_expansion i l 0 (1 / (2 * p)) 0 0 * √(π / p) * (1 * qm_expansion j m 0 (1 / (2 * p)) 0 0 * √(π / p)) * (X * E * √(π / p)) = if (i + l) % 2 + (j + m) % 2 = 0 then mom2 i l j m * (X * √(1 / p) * (1 / p) ^ ((i + l) / 2 + (j + m) / 2 + 1) * E) else 0
  split_ifs with o
  --> o : (i + l) % 2 + (j + m) % 2 = 0
  --> ⊢ 1 * qm_expansion i l 0 (1 / (2 * p)) 0 0 * √(π / p) * (1 * qm_expansion j m 0 (1 / (2 * p)) 0 0 * √(π / p)) * (X * E * √(π / p)) = mom2 i l j m * (X * √(1 / p) * (1 / p) ^ ((i + l) / 2 + (j + m) / 2 + 1) * E)
  · rw [(ex0 _ i l 0).2, (ex0 _ j m 0).2]
    --> ⊢ 1 * (qm_expansion i l 0 1 0 0 * (1 / (2 * p)) ^ ((i + l + 0) / 2)) * √(π / p) * (1 * (qm_expansion j m 0 1 0 0 * (1 / (2 * p)) ^ ((j + m + 0) / 2)) * √(π / p)) * (X * E * √(π / p)) = …
    simp only [mom2, mom, add_zero]; push_cast
    --> ⊢ 1 * (qm_expansion i l 0 1 0 0 * (1 / (2 * p)) ^ ((i + l) / 2)) * √(π / p) * (1 * (qm_expansion j m 0 1 0 0 * (1 / (2 * p)) ^ ((j + m) / 2)) * √(π / p)) * (X * E * √(π / p)) = qm_expansion i l 0 1 0 0 * qm_expansion j m 0 1 0 0 * (π * √π) / 2 ^ ((i + l) / 2 + (j + m) / 2) * …
    generalize (i+l)/2 = u; generalize (j+m)/2 = v
    --> u v : ℕ
    --> ⊢ 1 * (qm_expansion i l 0 1 0 0 * (1 / (2 * p)) ^ u) * √(π / p) * (1 * (qm_expansion j m 0 1 0 0 * (1 / (2 * p)) ^ v) * √(π / p)) * (X * E * √(π / p)) = … / 2 ^ (u + v) * (X * √(1 / p) * (1 / p) ^ (u + v + 1) * E)
    have s : √(π/p) ^ 3 = π/p * (√π * √(1/p)) := by rw [pow_succ, sq_sqrt (by positivity), ← sqrt_mul pi_pos.le, mul_one_div]
    rw [show 1/(2*p) = 1/p/2 by ring]; simp only [div_pow]
    --> ⊢ 1 * (qm_expansion i l 0 1 0 0 * (1 ^ u / p ^ u / 2 ^ u)) * √(π / p) * (1 * (qm_expansion j m 0 1 0 0 * (1 ^ v / p ^ v / 2 ^ v)) * √(π / p)) * (X * E * √(π / p)) = … * (X * √(1 / p) * (1 ^ (u + v + 1) / p ^ (u + v + 1)) * E)
    linear_combination (norm := (simp only [one_pow]; field_simp; ring)) (qm_expansion i l 0 1 0 0 * qm_expansion j m 0 1 0 0 * X * E / p^u / p^v / 2^u / 2^v) * s
  --> o : ¬(i + l) % 2 + (j + m) % 2 = 0
  --> ⊢ 1 * qm_expansion i l 0 (1 / (2 * p)) 0 0 * √(π / p) * (1 * qm_expansion j m 0 (1 / (2 * p)) 0 0 * √(π / p)) * (X * E * √(π / p)) = 0
  · rcases (by omega : (i+l)%2 = 1 ∨ (j+m)%2 = 1) with o | o <;> simp [(ex0 _ _ _ 0).1 o]
def gg (i : ℕ) := gz (gA i) (gZ i) (gX i) (gY i) 0
lemma gA_pos (i) : 0 < gA i := exp_pos _
lemma orb_gg (i) : Orb (gg i) := by
  have := gA_pos i
  --> this : 0 < gA i
  unfold gg gz
  --> ⊢ Orb (gto (gA i) (ax (gZ i)) ![gX i, gY i, 0])
  exact ⟨by fun_prop (disch := assumption), ContDiff.differentiable (n := (⊤ : ℕ∞)) (by fun_prop) (by simp), fun k => by fun_prop (disch := assumption)⟩
@[fun_prop] lemma trial_gg (i) : Trial (gg i) := (orb_gg i).t
def Vg (a : ℕ) (x : Space) := ∑ t ∈ range (vN+1), vC t * exp (-|vE t| * ‖x - ax (nC a)‖ ^ 2)
@[fun_prop] lemma tVg (a) : Tempered (Vg a) := by
  refine Tempered.sum _ fun t _ => ?_
  --> t : ℕ;  x✝ : t ∈ range (vN + 1)  ⊢ Tempered fun x => vC t * rexp (-|vE t| * ‖x - ax (nC a)‖ ^ 2)
  have := Tempered.exp (f := fun x : Space => -|vE t| * ‖x - ax (nC a)‖ ^ 2) (by fun_prop) 0 fun x => by simp only [neg_mul, neg_nonpos]; /-> x : Space  ⊢ 0 ≤ |vE t| * ‖x - ax (nC a)‖ ^ 2 -/ positivity
  --> this : Tempered fun x => rexp (-|vE t| * ‖x - ax (nC a)‖ ^ 2)
  exact Tempered.mul (by fun_prop) this
def DD (s i : ℕ) := cmb (tN s) (tC s i) fun t => gz (tA s i t) (tZ s i t) (tX s i t) (tY s i t) (tK s t)
lemma tA_pos (s i t) : 0 < tA s i t := by have := gA_pos i; unfold tA; /-> this : 0 < gA i  ⊢ 0 < if s < 2 then gA i else gA i + |vE t| -/ positivity
lemma trial_gz {a} (h : 0 < a) (z i j k) : Trial (gz a z i j k) := by unfold gz; fun_prop (disch := assumption)
@[fun_prop] lemma trial_DD (s i) : Trial (DD s i) := trial_cmb (fun _ => trial_gz (tA_pos _ _ _) _ _ _ _) _
lemma DD0 : DD 0 = gg := by ext i x; /-> i : ℕ;  x : Space  ⊢ DD 0 i x = gg i x -/ simp [DD, cmb, tN, tC, tA, tZ, tX, tY, tK, gg]
lemma DD1 (i x) : DD 1 i x = -lap (gg i) x / 2 := by
  rw [gg, gz, lap_gto]
  --> ⊢ DD 1 i x = -(fun x => ∑ k, (↑(![gX i, gY i, 0] k) * (↑(![gX i, gY i, 0] k) - 1) * gto (gA i) (ax (gZ i)) (Function.update ![gX i, gY i, 0] k (![gX i, gY i, 0] k - 2)) x - 2 * gA i * (2 * ↑(![gX i, gY i, 0] k) + 1) * gto (gA i) (ax (gZ i)) ![gX i, gY i, 0] x + 4 * gA i ^ 2 * gto (gA i) (ax (gZ i)) (Function.update ![gX i, gY i, 0] k (![gX i, gY i, 0] k + 2)) x)) x / 2
  simp [DD, cmb, tN, tC, tA, tZ, tX, tY, tK, sum_range_succ, gz, gto, Fin.sum_univ_three, Fin.prod_univ_three]; ring
lemma DD2 (a i x) : DD (a+2) i x = Vg a x * gg i x := by
  have : tN (a+2) = vN+1 := by simp [tN]
  rw [DD, cmb, this, Vg, sum_mul]; refine sum_congr rfl fun t _ => ?_
  --> t : ℕ;  x✝ : t ∈ range (vN + 1)
  --> ⊢ tC (a + 2) i t * gz (tA (a + 2) i t) (tZ (a + 2) i t) (tX (a + 2) i t) (tY (a + 2) i t) (tK (a + 2) t) x = vC t * rexp (-|vE t| * ‖x - ax (nC a)‖ ^ 2) * gg i x
  have p := gA_pos i
  --> p : 0 < gA i
  have e : exp (-(gA i * |vE t| / (gA i + |vE t|) * (gZ i - nC a)^2)) * exp (-(gA i + |vE t|) * ‖x - ax (gZ i + |vE t| * (nC a - gZ i) / (gA i + |vE t|))‖ ^ 2)
      = exp (-|vE t| * ‖x - ax (nC a)‖ ^ 2) * exp (-gA i * ‖x - ax (gZ i)‖ ^ 2) := by
    simp only [← exp_add, nsq]; congr 1; simp [ax]; field_simp; /-> ⊢ -(gA i * |vE t| * (gA i + |vE t|) * (gZ i - nC a) ^ 2) + (-|vE t| + -gA i) * ((gA i + |vE t|) ^ 2 * (x.ofLp 0 ^ 2 + x.ofLp 1 ^ 2) + ((gA i + |vE t|) * x.ofLp 2 - ((gA i + |vE t|) * gZ i + |vE t| * (nC a - gZ i))) ^ 2) = (gA i + |vE t|) ^ 2 * (-(|vE t| * (x.ofLp 0 ^ 2 + x.ofLp 1 ^ 2 + (x.ofLp 2 - nC a) ^ 2)) + -(gA i * (x.ofLp 0 ^ 2 + x.ofLp 1 ^ 2 + (x.ofLp 2 - gZ i) ^ 2))) -/ ring
  simp [tC, tA, tZ, tX, tY, tK, gg, gz, gto, Fin.prod_univ_three, ax] at e ⊢
  --> e : … * rexp ((-|vE t| + -gA i) * ‖x - !₂[0, 0, gZ i + …]‖ ^ 2) = rexp (-(|vE t| * ‖x - !₂[0, 0, nC a]‖ ^ 2)) * rexp (-(gA i * ‖x - !₂[0, 0, gZ i]‖ ^ 2))
  --> ⊢ vC t * rexp (-(gA i * |vE t| / (gA i + |vE t|) * (gZ i - nC a) ^ 2)) * (x.ofLp 0 ^ gX i * x.ofLp 1 ^ gY i * rexp ((-|vE t| + -gA i) * ‖x - !₂[0, 0, gZ i + |vE t| * (nC a - gZ i) / (gA i + |vE t|)]‖ ^ 2)) = vC t * rexp (-(|vE t| * ‖x - !₂[0, 0, nC a]‖ ^ 2)) * (x.ofLp 0 ^ gX i * x.ofLp 1 ^ gY i * rexp (-(gA i * ‖x - !₂[0, 0, gZ i]‖ ^ 2)))
  linear_combination (vC t * x 0 ^ gX i * x 1 ^ gY i) * e
lemma cmb_ov {f g : ℕ → Space → ℝ} (hf : ∀ a, Trial (f a)) (hg : ∀ a, Trial (g a)) (n m c d) :
    ∫ x, cmb n c f x * cmb m d g x = ∑ a ∈ range n, c a * ∑ b ∈ range m, d b * ∫ x, f a x * g b x := by
  rw [int_cmb hf (trial_cmb hg _).rapid]; sc; /-> x✝ : x✝¹ ∈ range n  ⊢ c x✝¹ * ov f (cmb m d g) x✝¹ = c x✝¹ * ∑ b ∈ range m, d b * ∫ (x : Space), f x✝¹ x * g b x -/ rw [ov, int_cmb' hg (hf _).rapid]
lemma gG_eq (i j s r) : gG i j s r = ∫ x, DD s i x * DD r j x := by
  have h0 (i j s r) (h : ¬(i < j ∨ 2 ≤ s ∧ s < r)) : gG0 i j s r = ∫ x, DD s i x * DD r j x := by
    rw [gG0, if_neg h, DD, DD, cmb_ov (fun _ => trial_gz (tA_pos _ _ _) _ _ _ _) (fun _ => trial_gz (tA_pos _ _ _) _ _ _ _)]
    simp only [gz_ov (add_pos (tA_pos _ _ _) (tA_pos _ _ _))]
    by_cases c : s = 1 ∨ r = 1
    --> c : s = 1 ∨ r = 1  ⊢ (long)
    · rw [if_pos c]; sc; congr 1; sc; unfold gOdd gterm; /-> x✝² : x✝³ ∈ range (tN s);  x✝ : x✝¹ ∈ range (tN r)  ⊢ (long) -/ split_ifs <;> ring
    --> c : ¬(s = 1 ∨ r = 1)  ⊢ (long)
    · rw [if_neg c]; rw [not_or] at c
      --> c : ¬s = 1 ∧ ¬r = 1  ⊢ (long)
      simp only [gOdd, gterm, tX, tY, if_neg c.1, if_neg c.2, if_neg zero_ne_one]
      split_ifs
      --> h✝ : (gX i + gX j) % 2 + (gY i + gY j) % 2 = 0  ⊢ (long)
      · simp only [mul_sum]; sc; sc; ring
      --> h✝ : ¬(gX i + gX j) % 2 + (gY i + gY j) % 2 = 0
      --> ⊢ 0 = ∑ x ∈ range (tN s), tC s i x * ∑ x ∈ range (tN r), tC r j x * 0
      · simp
  have h1 (i j s r) (h : ¬i < j) : gG1 i j s r = ∫ x, DD s i x * DD r j x := by
    unfold gG1; split_ifs with c <;> rw [h0 _ _ _ _ (by omega)]
    --> c : 2 ≤ s ∧ s < r  ⊢ ∫ (x : Space), DD r i x * DD s j x = ∫ (x : Space), DD s i x * DD r j x
    obtain ⟨s, rfl⟩ := Nat.exists_eq_add_of_le' c.1
    --> c : 2 ≤ s + 2 ∧ s + 2 < r
    --> ⊢ ∫ (x : Space), DD r i x * DD (s + 2) j x = ∫ (x : Space), DD (s + 2) i x * DD r j x
    obtain ⟨r, rfl⟩ := Nat.exists_eq_add_of_le' (show 2 ≤ r by omega)
    --> c : 2 ≤ s + 2 ∧ s + 2 < r + 2
    --> ⊢ ∫ (x : Space), DD (r + 2) i x * DD (s + 2) j x = ∫ (x : Space), DD (s + 2) i x * DD (r + 2) j x
    ic x; simp only [DD2]; /-> x : Space  ⊢ Vg r x * gg i x * (Vg s x * gg j x) = Vg s x * gg i x * (Vg r x * gg j x) -/ ring
  unfold gG; split_ifs <;> rw [h1 _ _ _ _ (by omega)]; /-> h✝ : i < j  ⊢ ∫ (x : Space), DD r j x * DD s i x = ∫ (x : Space), DD s i x * DD r j x -/ simp only [mul_comm]
lemma green_gg {v u} (hv : Weight v) (hu : Trial u) (i) : form₁ v (gg i) u = (∫ x, DD 1 i x * u x) + ∫ x, v x * (gg i x * u x) := by
  rw [green₁ (h := fun x => DD 1 i x + v x * gg i x) [] hv (trial_gg i) hu (by fun_prop)
    (fun x _ => (ContDiff.of_le (n := (⊤ : ℕ∞)) (by unfold gg gz; fun_prop) (by norm_cast)).contDiffAt) (by simp [DD1])]
  --> ⊢ ∫ (x : Space), (DD 1 i x + v x * gg i x) * u x = …
  simp only [add_mul, mul_assoc]; /-> ⊢ ∫ (x : Space), DD 1 i x * u x + v x * (gg i x * u x) = … -/ isplit
lemma pot (h : Gau.Facts) (a) {u} (hu : Test u) : (∫ x, 1 / ‖x - ax (nC a)‖ * u x ^ 2) ≤ (∫ x, Vg a x * u x ^ 2) + 4 * pP 0 * ∫ x, gradSq u x ∧
    (∫ x, Vg a x * u x ^ 2) ≤ pP 2 * (∫ x, 1 / ‖x - ax (nC a)‖ * u x ^ 2) + pP 3 * (∫ x, u x ^ 2) + 4 * pP 1 * ∫ x, gradSq u x := by
  obtain ⟨⟨p0, p1, p2, m, g0, g1, e⟩, c1, c2, -⟩ := h
  --> p0 : 0 < pP 0;  p1 : 0 < pP 1;  p2 : 0 < pP 2;  m : 0 < pM;  g0 : pG 0 = 0;  g1 : pG pM = 0
  --> e : vE vN = 0
  --> c1 : ∀ i < pM, -vC vN ≤ pLo (pG i) (pG (i + 1)) 0 + ∑ k ∈ range 5, min 0 (pLo (pG i) (pG (i + 1)) (k + 1))
  --> c2 : ∀ i < pM, vC vN - pP 3 ≤ pHi (pG i) (pG (i + 1)) 0 + ∑ k ∈ range 5, min 0 (pHi (pG i) (pG (i + 1)) (k + 1))
  have l (r) (hr : 0 < r) := ((minorant_poles (pP 0) (-1) (.inl p0)).add (.sum fun j (_ : j < vN) => minorant_gaussian (vC j) (abs_nonneg (vE j)))).le (g := pG) (n := 5) c1 m g0.ge hr (g0 ▸ hr.le) (.inl g1)
  --> l : ∀ (r : ℝ), 0 < r → -vC vN ≤ pP 0 / r ^ 2 + -1 / r + ∑ j ∈ range vN, vC j * rexp (-|vE j| * r ^ 2)
  have k (r) (hr : 0 < r) := ((minorant_poles (pP 1) (pP 2) (.inl p1)).add (.sum fun j (_ : j < vN) => minorant_gaussian (-vC j) (abs_nonneg (vE j)))).le (g := pG) (n := 5) c2 m g0.ge hr (g0 ▸ hr.le) (.inl g1)
  --> k : ∀ (r : ℝ), 0 < r → vC vN - pP 3 ≤ pP 1 / r ^ 2 + pP 2 / r + ∑ j ∈ range vN, -vC j * rexp (-|vE j| * r ^ 2)
  have v (x) : Vg a x = ∑ t ∈ range vN, vC t * exp (-|vE t| * ‖x - ax (nC a)‖ ^ 2) + vC vN := by simp [Vg, sum_range_succ, e]
  generalize ax (nC a) = R at *
  --> R : Space;  v : ∀ (x : Space), Vg a x = ∑ t ∈ range vN, vC t * rexp (-|vE t| * ‖x - R‖ ^ 2) + vC vN
  --> ⊢ ∫ (x : Space), 1 / ‖x - R‖ * u x ^ 2 ≤ … ∧ ∫ (x : Space), Vg a x * u x ^ 2 ≤ ((pP 2 * ∫ (x : Space), 1 / ‖x - R‖ * u x ^ 2) + pP 3 * ∫ (x : Space), u x ^ 2) + …
  have A : (∫ x, 1 / ‖x - R‖ * u x ^ 2) ≤ ∫ x, (Vg a x * u x ^ 2 + pP 0 * (1 / ‖x - R‖ ^ 2 * u x ^ 2)) := by
    refine integral_mono_ae (by fun_prop) (by fun_prop) ?_
    --> ⊢ (fun x => 1 / ‖x - R‖ * u x ^ 2) ≤ᵐ[volume] fun x => Vg a x * u x ^ 2 + pP 0 * (1 / ‖x - R‖ ^ 2 * u x ^ 2)
    filter_upwards [volume.ae_ne R] with x hx
    --> x : Space;  hx : x ≠ R
    --> ⊢ 1 / ‖x - R‖ * u x ^ 2 ≤ Vg a x * u x ^ 2 + pP 0 * (1 / ‖x - R‖ ^ 2 * u x ^ 2)
    rw [v]; /-> ⊢ 1 / ‖x - R‖ * u x ^ 2 ≤ (∑ t ∈ range vN, vC t * rexp (-|vE t| * ‖x - R‖ ^ 2) + vC vN) * u x ^ 2 + pP 0 * (1 / ‖x - R‖ ^ 2 * u x ^ 2) -/ linear_combination u x ^ 2 * l _ (norm_sub_pos_iff.2 hx)
  have B : (∫ x, Vg a x * u x ^ 2) ≤ ∫ x, (pP 2 * (1 / ‖x - R‖ * u x ^ 2) + pP 3 * u x ^ 2 + pP 1 * (1 / ‖x - R‖ ^ 2 * u x ^ 2)) := by
    refine integral_mono_ae (by fun_prop) (by fun_prop) ?_
    --> ⊢ (fun x => Vg a x * u x ^ 2) ≤ᵐ[volume] fun x => …
    filter_upwards [volume.ae_ne R] with x hx
    --> x : Space;  hx : x ≠ R
    --> ⊢ Vg a x * u x ^ 2 ≤ pP 2 * (1 / ‖x - R‖ * u x ^ 2) + pP 3 * u x ^ 2 + pP 1 * (1 / ‖x - R‖ ^ 2 * u x ^ 2)
    have := k _ (norm_sub_pos_iff.2 hx)
    --> this : vC vN - pP 3 ≤ pP 1 / ‖x - R‖ ^ 2 + pP 2 / ‖x - R‖ + ∑ j ∈ range vN, -vC j * rexp (-|vE j| * ‖x - R‖ ^ 2)
    simp only [neg_mul (vC _), sum_neg_distrib] at this
    --> this : vC vN - pP 3 ≤ pP 1 / ‖x - R‖ ^ 2 + pP 2 / ‖x - R‖ + -∑ x_1 ∈ range vN, vC x_1 * rexp (-|vE x_1| * ‖x - R‖ ^ 2)
    rw [v]; /-> ⊢ (∑ t ∈ range vN, vC t * rexp (-|vE t| * ‖x - R‖ ^ 2) + vC vN) * u x ^ 2 ≤ … -/ linear_combination u x ^ 2 * this
  isplit at A B
  --> A : … ≤ (∫ (a_1 : Space), Vg a a_1 * u a_1 ^ 2) + pP 0 * ∫ (a : Space), 1 / ‖a - R‖ ^ 2 * u a ^ 2
  --> B : ∫ (x : Space), Vg a x * u x ^ 2 ≤ ((pP 2 * ∫ (a : Space), 1 / ‖a - R‖ * u a ^ 2) + pP 3 * ∫ (a : Space), u a ^ 2) + pP 1 * ∫ (a : Space), 1 / ‖a - R‖ ^ 2 * u a ^ 2
  exact ⟨by linear_combination A + pP 0 * hardy hu R, by linear_combination B + pP 1 * hardy hu R⟩
end W
end
end

-- Module Two
section
open QM Finset Function
noncomputable section
namespace W
abbrev T4 := ℕ → ℕ → ℕ → ℕ → ℝ
def S2 (M : ℕ) (F : ℕ → ℕ → ℝ) := ∑ a ∈ range M, ∑ b ∈ range M, F a b
def S4 (M : ℕ) (F : T4) := S2 M fun a b => S2 M (F a b)
variable {M : ℕ} {F f : ℕ → Space → ℝ}
lemma S2_congr {A B} (h : ∀ a < M, ∀ b < M, A a b = B a b) : S2 M A = S2 M B :=
  sum_congr rfl fun a ha => sum_congr rfl fun b hb => h a (mem_range.1 ha) b (mem_range.1 hb)
lemma S4_congr {A B : T4} (h : ∀ a < M, ∀ b < M, ∀ c < M, ∀ d < M, A a b c d = B a b c d) : S4 M A = S4 M B :=
  S2_congr fun a ha b hb => S2_congr (h a ha b hb)
lemma s12 (A : T4) : S4 M A = S4 M fun a b c d => A b a c d := by unfold S4 S2; exact sum_comm
lemma s23 (A : T4) : S4 M A = S4 M fun a b c d => A a c b d := by unfold S4 S2; sc; exact sum_comm
lemma s34 (A : T4) : S4 M A = S4 M fun a b c d => A a b d c := S2_congr fun _ _ _ _ => sum_comm
lemma S4_comm (A : T4) : S4 M A = S4 M fun a b c d => A c d a b := by rw [s23, s12, s34, s23]
lemma S2_add (A B : ℕ → ℕ → ℝ) : S2 M (fun a b => A a b + B a b) = S2 M A + S2 M B := by simp [S2, sum_add_distrib]
lemma S2_sub (A B : ℕ → ℕ → ℝ) : S2 M (fun a b => A a b - B a b) = S2 M A - S2 M B := by simp [S2]
lemma S2_mul (t) (A : ℕ → ℕ → ℝ) : S2 M (fun a b => t * A a b) = t * S2 M A := by simp [S2, mul_sum]
lemma S4_add (A B : T4) : S4 M (fun a b c d => A a b c d + B a b c d) = S4 M A + S4 M B := by simp only [S4, S2_add]
lemma S4_sub (A B : T4) : S4 M (fun a b c d => A a b c d - B a b c d) = S4 M A - S4 M B := by simp only [S4, S2_sub]
lemma S4_mul (t) (A : T4) : S4 M (fun a b c d => t * A a b c d) = t * S4 M A := by simp only [S4, S2_mul]
def B4 (M : ℕ) (A : T4) (x y : ℕ → ℕ → ℝ) := S4 M fun a b c d => A a b c d * (x a b * y c d)
def dl (a b : ℕ) : ℝ := if a = b then 1 else 0
def ON (M : ℕ) (f : ℕ → Space → ℝ) := ∀ a < M, ∀ b < M, ∫ y, f a y * f b y = dl a b
lemma ov_cmb (hf : ∀ a, Trial (f a)) (hon : ON M f) (c) {a} (ha : a < M) : ov f (cmb M c f) a = c a := by
  rw [ov, int_cmb' hf (hf a).rapid, sum_congr rfl fun b hb => by rw [hon a ha b (mem_range.1 hb)]]
  --> ⊢ ∑ b ∈ range M, c b * dl a b = c a
  simp [dl, ha]
def ten (f g : Space → ℝ) (y : Config 2) := f (y 0) * g (y 1)
@[fun_prop] lemma rapid_ten {f g} (hf : Rapid f) (hg : Rapid g) : Rapid (ten f g) := by unfold ten; fun_prop
def o2 (f : ℕ → Space → ℝ) (u : Config 2 → ℝ) (a b : ℕ) := ∫ y, ten (f a) (f b) y * u y
def gem (M : ℕ) (f : ℕ → Space → ℝ) (x : ℕ → ℕ → ℝ) (y : Config 2) := ∑ a ∈ range M, ∑ b ∈ range M, x a b * ten (f a) (f b) y
@[fun_prop] lemma rapid_gem (hf : ∀ a, Rapid (f a)) (x) : Rapid (gem M f x) := by unfold gem; /-> ⊢ Rapid fun y => ∑ a ∈ range M, ∑ b ∈ range M, x a b * ten (f a) (f b) y -/ fun_prop
def VV (y : Config 2) := 1 / ‖y 0 - y 1‖
@[fun_prop] lemma wVV : Weight VV := by unfold VV; fun_prop
def JJ (V : Config 2 → ℝ) (f : ℕ → Space → ℝ) : T4 := fun a b c d => ∫ y, V y * (ten (f a) (f b) y * ten (f c) (f d) y)
lemma int_gem (hf : ∀ a, Rapid (f a)) {u} (hu : Weight u) (x) : ∫ y, gem M f x y * u y = S2 M fun a b => x a b * o2 f u a b := by
  simp only [gem, sum_mul, mul_assoc, o2, S2]; /-> ⊢ ∫ (y : Config 2), ∑ x_1 ∈ range M, ∑ x_2 ∈ range M, x x_1 x_2 * (ten (f x_1) (f x_2) y * u y) = ∑ a ∈ range M, ∑ b ∈ range M, x a b * ∫ (y : Config 2), ten (f a) (f b) y * u y -/ isplit
lemma gem_gem (hf : ∀ a, Rapid (f a)) {V} (hV : Weight V) (x z) : ∫ y, V y * (gem M f x y * gem M f z y) = B4 M (JJ V f) x z := by
  have this (y) : V y * (gem M f x y * gem M f z y) = S4 M fun a b c d => (x a b * z c d) * (V y * (ten (f a) (f b) y * ten (f c) (f d) y)) := by
    simp only [gem, sum_mul]; simp only [mul_sum, S4, S2]; sc; sc; sc; sc; /-> x✝⁶ : x✝⁷ ∈ range M;  x✝⁴ : x✝⁵ ∈ range M;  x✝² : x✝³ ∈ range M;  x✝ : x✝¹ ∈ range M  ⊢ V y * (x x✝⁷ x✝⁵ * ten (f x✝⁷) (f x✝⁵) y * (z x✝³ x✝¹ * ten (f x✝³) (f x✝¹) y)) = x x✝⁷ x✝⁵ * z x✝³ x✝¹ * (V y * (ten (f x✝⁷) (f x✝⁵) y * ten (f x✝³) (f x✝¹) y)) -/ ring
  simp only [this, B4, S4, S2]; isplit; sc; sc; sc; sc; /-> x✝⁶ : x✝⁷ ∈ range M;  x✝⁴ : x✝⁵ ∈ range M;  x✝² : x✝³ ∈ range M;  x✝ : x✝¹ ∈ range M  ⊢ x x✝⁷ x✝⁵ * z x✝³ x✝¹ * ∫ (a : Config 2), V a * (ten (f x✝⁷) (f x✝⁵) a * ten (f x✝³) (f x✝¹) a) = JJ V f x✝⁷ x✝⁵ x✝³ x✝¹ * (x x✝⁷ x✝⁵ * z x✝³ x✝¹) -/ exact mul_comm _ _
lemma ten_ten (a b c d : Space → ℝ) : ∫ y, ten a b y * ten c d y = (∫ y, a y * c y) * ∫ y, b y * d y := by
  have := integral_fintype_prod_volume_eq_prod (𝕜 := ℝ) ![fun y => a y * c y, fun y => b y * d y]
  --> this : ∫ (x : Fin (Nat.succ 0).succ → Space), ∏ i, ![fun y => a y * c y, fun y => b y * d y] i (x i) = ∏ i, ∫ (x : Space), ![fun y => a y * c y, fun y => b y * d y] i x
  simp at this; rw [← this]; ic y; unfold ten; /-> this : ∫ (x : Fin 2 → Space), a (x 0) * c (x 0) * (b (x 1) * d (x 1)) = (∫ (y : Space), a y * c y) * ∫ (y : Space), b y * d y;  y : Config 2  ⊢ a (y 0) * b (y 1) * (c (y 0) * d (y 1)) = a (y 0) * c (y 0) * (b (y 1) * d (y 1)) -/ ring
lemma int_swap (u : Config 2 → ℝ) : ∫ y : Config 2, u ![y 1, y 0] = ∫ y, u y := by
  rw [← (volume_measurePreserving_piCongrLeft (fun _ : Fin 2 => Space) (Equiv.swap 0 1)).symm.integral_comp' u]
  ic y; congr 1; funext i; fin_cases i <;> rfl
def qq (M : ℕ) (f : ℕ → Space → ℝ) (u : Space → ℝ) (y : Space) := u y - cmb M (ov f u) f y
lemma rapid_qq (hf : ∀ a, Trial (f a)) {u} (hu : Rapid u) : Rapid (qq M f u) := by
  have := trial_cmb (M := M) hf (ov f u); unfold qq; /-> this : Trial (cmb M (ov f u) f)  ⊢ Rapid fun y => u y - cmb M (ov f u) f y -/ fun_prop
lemma int_qq (hf : ∀ a, Trial (f a)) {u v} (hu : Rapid u) (hv : Rapid v) : ∫ y, v y * qq M f u y = (∫ y, v y * u y) - ∑ a ∈ range M, ov f u a * ov f v a := by
  have := trial_cmb (M := M) hf (ov f u)
  --> this : Trial (cmb M (ov f u) f)
  simp only [qq, mul_sub]; isplit; rw [int_cmb' hf hv]; /-> ⊢ (∫ (a : Space), v a * u a) - ∑ a ∈ range M, ov f u a * ∫ (y : Space), v y * f a y = … -/ simp only [ov, mul_comm (v _)]
lemma ov_qq (hf : ∀ a, Trial (f a)) (hon : ON M f) {u} (hu : Rapid u) {a} (ha : a < M) : ∫ y, f a y * qq M f u y = 0 := by
  have := trial_cmb (M := M) hf (ov f u)
  --> this : Trial (cmb M (ov f u) f)
  simp only [qq, mul_sub]; isplit; /-> ⊢ (∫ (a_1 : Space), f a a_1 * u a_1) - ∫ (a_1 : Space), f a a_1 * cmb M (ov f u) f a_1 = 0 -/ exact sub_eq_zero.2 (ov_cmb hf hon (ov f u) ha).symm
lemma qq_qq (hf : ∀ a, Trial (f a)) (hon : ON M f) {u v} (hu : Rapid u) (hv : Rapid v) : ∫ y, qq M f v y * qq M f u y = (∫ y, v y * u y) - ∑ a ∈ range M, ov f u a * ov f v a := by
  rw [← int_qq hf hu hv]; simp only [mul_comm (qq M f v _)]
  --> ⊢ ∫ (y : Space), qq M f u y * qq M f v y = ∫ (y : Space), v y * qq M f u y
  rw [int_qq hf hv (rapid_qq hf hu), sum_eq_zero (f := fun a => ov f v a * ov f (qq M f u) a) fun a ha => mul_eq_zero_of_right _ (ov_qq hf hon hu (mem_range.1 ha))]
  --> ⊢ (∫ (y : Space), qq M f u y * v y) - 0 = ∫ (y : Space), v y * qq M f u y
  simp [mul_comm]
def Kato (M : ℕ) (F : ℕ → Space → ℝ) (k : ℝ) (K : ℕ → ℕ → ℝ) := ∀ t z, k * ∫ y, 1 / ‖y - z‖ * cmb M t F y ^ 2 ≤ quad M K t
lemma kato_le (hF : ∀ a, Rapid (F a)) {q : ℕ → Space → ℝ} (hq : ∀ a, Rapid (q a)) {k K} (h : Kato M F k K) :
    k * ∫ y, VV y * (∑ a ∈ range M, ten (F a) (q a) y) ^ 2 ≤ S2 M fun a b => K a b * ∫ y, q a y * q b y := by
  have I : Integrable fun y => VV y * (∑ a ∈ range M, ten (F a) (q a) y) ^ 2 := by fun_prop
  have J := (((volume_preserving_finTwoArrow Space).symm.integrable_comp_emb (MeasurableEquiv.measurableEmbedding _)).2 I).integral_prod_right
  --> J : Integrable (fun y => ∫ (x : Space), ((fun y => VV y * (∑ a ∈ range M, ten (F a) (q a) y) ^ 2) ∘ ⇑MeasurableEquiv.finTwoArrow.symm) (x, y)) volume
  rw [(integral_two_particles I).2, ← integral_const_mul]
  --> ⊢ ∫ (a : Space), k * ∫ (y : Space), VV ![y, a] * (∑ a_1 ∈ range M, ten (F a_1) (q a_1) ![y, a]) ^ 2 ≤ …
  refine (integral_mono (g := fun z => ∑ a ∈ range M, ∑ b ∈ range M, K a b * (q a z * q b z)) (J.const_mul k) (by fun_prop) fun z => ?_).trans_eq (by unfold S2; /-> ⊢ ∫ (x : Space), ∑ a ∈ range M, ∑ b ∈ range M, K a b * (q a x * q b x) = ∑ a ∈ range M, ∑ b ∈ range M, (fun a b => …) a b -/ isplit)
  --> z : Space
  --> ⊢ k * ∫ (x : Space), ((fun y => VV y * (∑ a ∈ range M, ten (F a) (q a) y) ^ 2) ∘ ⇑MeasurableEquiv.finTwoArrow.symm) (x, z) ≤ (fun z => ∑ a ∈ range M, ∑ b ∈ range M, K a b * (q a z * q b z)) z
  refine le_of_eq_of_le ?_ ((h (q · z) z).trans_eq ?_)
  --> ⊢ … = k * ∫ (y : Space), 1 / ‖y - z‖ * cmb M (fun x => q x z) F y ^ 2
  · simp [VV, ten, cmb, mul_comm (F _ _)]
  --> ⊢ (quad M K fun x => q x z) = (fun z => ∑ a ∈ range M, ∑ b ∈ range M, K a b * (q a z * q b z)) z
  · sc; sc; /-> x✝² : x✝³ ∈ range M;  x✝ : x✝¹ ∈ range M  ⊢ (fun x => q x z) x✝³ * K x✝³ x✝¹ * (fun x => q x z) x✝¹ = K x✝³ x✝¹ * (q x✝³ z * q x✝¹ z) -/ ring
def xb (M : ℕ) (X b : ℕ → ℕ → ℝ) (a d : ℕ) := ∑ c ∈ range M, X c a * b c d + ∑ c ∈ range M, X c d * b a c
def Lx (M : ℕ) (X A : ℕ → ℕ → ℝ) (c d : ℕ) := ∑ a ∈ range M, X c a * A a d + ∑ a ∈ range M, X d a * A c a
lemma adj (X A b : ℕ → ℕ → ℝ) : S2 M (fun a d => A a d * xb M X b a d) = S2 M fun a d => Lx M X A a d * b a d := by
  simp only [xb, Lx, mul_add, add_mul, S2_add]; simp only [S2, mul_sum, sum_mul]; congr 1
  --> ⊢ ∑ x ∈ range M, ∑ x_1 ∈ range M, ∑ i ∈ range M, A x x_1 * (X i x * b i x_1) = ∑ x ∈ range M, ∑ x_1 ∈ range M, ∑ i ∈ range M, X x i * A i x_1 * b x x_1
  · rw [sum_comm]; conv_rhs => rw [sum_comm]
    --> ⊢ ∑ y ∈ range M, ∑ x ∈ range M, ∑ i ∈ range M, A x y * (X i x * b i y) = ∑ y ∈ range M, ∑ x ∈ range M, ∑ i ∈ range M, X x i * A i y * b x y
    sc; rw [sum_comm]; sc; sc; /-> x✝⁴ : x✝⁵ ∈ range M;  x✝² : x✝³ ∈ range M;  x✝ : x✝¹ ∈ range M  ⊢ A x✝¹ x✝⁵ * (X x✝³ x✝¹ * b x✝³ x✝⁵) = X x✝³ x✝¹ * A x✝¹ x✝⁵ * b x✝³ x✝⁵ -/ ring
  --> ⊢ ∑ x ∈ range M, ∑ x_1 ∈ range M, ∑ i ∈ range M, A x x_1 * (X i x_1 * b x i) = ∑ x ∈ range M, ∑ x_1 ∈ range M, ∑ i ∈ range M, X x_1 i * A x i * b x x_1
  · sc; rw [sum_comm]; sc; sc; /-> x✝⁴ : x✝⁵ ∈ range M;  x✝² : x✝³ ∈ range M;  x✝ : x✝¹ ∈ range M  ⊢ A x✝⁵ x✝¹ * (X x✝³ x✝¹ * b x✝⁵ x✝³) = X x✝³ x✝¹ * A x✝⁵ x✝¹ * b x✝⁵ x✝³ -/ ring
lemma B4_r (X A x y) : B4 M A x (xb M X y) = B4 M (fun a b => Lx M X (A a b)) x y := by
  simp only [B4, S4, mul_left_comm _ (x _ _), S2_mul, adj]
lemma B4_comm (A x y) : B4 M A x y = B4 M (fun a b c d => A c d a b) y x := by
  rw [B4, S4_comm]; /-> ⊢ (S4 M fun a b c d => A c d a b * (x c d * y a b)) = B4 M (fun a b c d => A c d a b) y x -/ simp only [B4, mul_comm (x _ _)]
lemma B4_l (X A x y) : B4 M A (xb M X x) y = B4 M (fun a b c d => Lx M X (fun a b => A a b c d) a b) x y := by
  rw [B4_comm, B4_r, B4_comm]
def AA (M : ℕ) (X K : ℕ → ℕ → ℝ) (η : ℝ) (Vt Vc : T4) : T4 := fun a b c d =>
  Vt a b c d + Lx M X (Vt a b) c d + Lx M X (fun a b => Vt a b c d) a b
  + (1+η) * Lx M X (fun c d => Lx M X (fun a b => Vt a b c d - Vc a b c d) a b) c d + dl b d * K a c + dl a c * K b d
def FX (M : ℕ) (X : ℕ → ℕ → ℝ) (f : ℕ → Space → ℝ) (c : ℕ) := cmb M (X c) f
def Proj (M : ℕ) (f : ℕ → Space → ℝ) (Vt : T4) := ∀ w, Rapid w → B4 M Vt (o2 f w) (o2 f w) ≤ ∫ y, VV y * w y ^ 2
lemma sum_dl {a} (ha : a < M) (A : ℕ → ℝ) : ∑ b ∈ range M, dl a b * A b = A a := by simp [dl, ha]
lemma d24 (A : T4) : S4 M (fun a b c d => dl b d * A a b c d) = S2 M fun a c => ∑ b ∈ range M, A a b c b := by
  rw [s23]; exact S2_congr fun a _ c _ => sum_congr rfl fun b hb => sum_dl (mem_range.1 hb) _
lemma d13 (A : T4) : S4 M (fun a b c d => dl a c * A a b c d) = S2 M fun b d => ∑ a ∈ range M, A a b a d := by rw [s12, s34, d24]
lemma d14 (A : T4) : S4 M (fun a b c d => dl a d * A a b c d) = S2 M fun b c => ∑ a ∈ range M, A a b c a := by rw [s12, d24]
lemma d23 (A : T4) : S4 M (fun a b c d => dl b c * A a b c d) = S2 M fun a d => ∑ b ∈ range M, A a b b d := by rw [s34, d24]
lemma two (hf : ∀ a, Trial (f a)) (hon : ON M f) {X K η Vt} (hη : 0 < η) (hK : Kato M (FX M X f) (2*(1+1/η)) K) (hV : Proj M f Vt) {u : Config 2 → ℝ} (hu : Test u) :
    B4 M (AA M X K η Vt (JJ VV f)) (o2 f u) (o2 f u) ≤ (∫ y, VV y * u y ^ 2) + 2 * (∫ y, VV y * ((Xo M (FX M X f) f 0 u y + Xo M (FX M X f) f 1 u y) * u y))
      + S2 M fun a b => K a b * (rdm₁ u 0 (f a) (f b) + rdm₁ u 1 (f a) (f b)) := by
  have rf := fun a => (hf a).rapid
  --> rf : ∀ (a : ℕ), Rapid (f a)
  have wf (a) : Weight (f a) := by fun_prop
  have ru := hu.trial.rapid
  --> ru : Rapid u
  obtain ⟨F, eF⟩ : ∃ F, FX M X f = F := ⟨_, rfl⟩
  have rF (a) : Rapid (F a) := eF ▸ (trial_cmb hf _).rapid
  rw [eF] at hK ⊢
  --> hK : Kato M F (2 * (1 + 1 / η)) K
  --> ⊢ … ≤ ((∫ (y : Config 2), VV y * u y ^ 2) + 2 * ∫ (y : Config 2), VV y * ((Xo M F f 0 u y + Xo M F f 1 u y) * u y)) + …
  have pr : Proper fun (z : Space) (_ : Fin 1) => z := ⟨.of_lipschitz (K := 1) (.mk_one fun x y => by simp), 1, by simp⟩
  --> pr : Proper fun z x => z
  obtain ⟨p, ep, rp⟩ : ∃ p : ℕ → Space → ℝ, (∀ a z, p a z = ∫ y, f a y * u ![y, z]) ∧ ∀ a, Rapid (p a) :=
    ⟨_, fun a z => by simp only [reduce]; ic y; congr 2; funext i; fin_cases i <;> rfl, fun a => ((hu.reduce (wf a) 0).trial.comp pr).rapid⟩
  obtain ⟨q, eq, rq⟩ : ∃ p : ℕ → Space → ℝ, (∀ a z, p a z = ∫ y, f a y * u ![z, y]) ∧ ∀ a, Rapid (p a) :=
    ⟨_, fun a z => by simp only [reduce]; ic y; congr 2; funext i; fin_cases i <;> rfl, fun a => ((hu.reduce (wf a) 1).trial.comp pr).rapid⟩
  have op (a b) : ov f (p a) b = o2 f u a b := by
    rw [o2, (integral_two_particles (by fun_prop)).2]; simp only [ov, ep, ← integral_const_mul]; ic x; ic y; simp [ten]; /-> x y : Space  ⊢ f b x * (f a y * u ![y, x]) = f a y * f b x * u ![y, x] -/ ring
  have oq (a b) : ov f (q b) a = o2 f u a b := by
    rw [o2, (integral_two_particles (by fun_prop)).1]; simp only [ov, eq, ← integral_const_mul]; ic x; ic y; simp [ten]; /-> x y : Space  ⊢ f a x * (f b y * u ![x, y]) = f a x * f b y * u ![x, y] -/ ring
  have rP := fun a => rapid_qq (M := M) hf (rp a)
  --> rP : ∀ (a : ℕ), Rapid (qq M f (p a))
  have rQ := fun a => rapid_qq (M := M) hf (rq a)
  --> rQ : ∀ (a : ℕ), Rapid (qq M f (q a))
  have k0 := kato_le rF rP hK
  --> k0 : 2 * (1 + 1 / η) * ∫ (y : Config 2), VV y * (∑ a ∈ range M, ten (F a) (qq M f (p a)) y) ^ 2 ≤ S2 M fun a b => K a b * ∫ (y : Space), qq M f (p a) y * qq M f (p b) y
  have k1 := kato_le rF rQ hK
  --> k1 : 2 * (1 + 1 / η) * ∫ (y : Config 2), VV y * (∑ a ∈ range M, ten (F a) (qq M f (q a)) y) ^ 2 ≤ S2 M fun a b => K a b * ∫ (y : Space), qq M f (q a) y * qq M f (q b) y
  rw [← int_swap] at k1
  --> k1 : 2 * (1 + 1 / η) * ∫ (y : Config 2), VV ![y 1, y 0] * (∑ a ∈ range M, ten (F a) (qq M f (q a)) ![y 1, y 0]) ^ 2 ≤ …
  obtain ⟨v, ev⟩ : ∃ v : Config 2 → ℝ, v = fun y => ∑ a ∈ range M, ten (F a) (qq M f (p a)) y := ⟨_, rfl⟩
  obtain ⟨w, ew⟩ : ∃ v : Config 2 → ℝ, v = fun y => ∑ a ∈ range M, ten (qq M f (q a)) (F a) y := ⟨_, rfl⟩
  have rv : Rapid v := ev ▸ Rapid.sum _ fun a _ => rapid_ten (rF a) (rP a)
  have rw' : Rapid w := ew ▸ Rapid.sum _ fun a _ => rapid_ten (rQ a) (rF a)
  have k0' : 2*(1+1/η) * ∫ y, VV y * v y ^ 2 ≤ _ := le_of_eq_of_le (by rw [ev]) k0
  --> k0' : 2 * (1 + 1 / η) * ∫ (y : Config 2), VV y * v y ^ 2 ≤ S2 M fun a b => K a b * ∫ (y : Space), qq M f (p a) y * qq M f (p b) y
  have k1' : 2*(1+1/η) * ∫ y, VV y * w y ^ 2 ≤ _ := le_of_eq_of_le (by
    --> ⊢ 2 * (1 + 1 / η) * ∫ (y : Config 2), VV y * w y ^ 2 = 2 * (1 + 1 / η) * ∫ (y : Config 2), VV ![y 1, y 0] * (∑ a ∈ range M, ten (F a) (qq M f (q a)) ![y 1, y 0]) ^ 2
    congr 1; ic y; simp [ew, VV, ten, norm_sub_rev (y 0), mul_comm (F _ _)]) k1
  --> k1' : 2 * (1 + 1 / η) * ∫ (y : Config 2), VV y * w y ^ 2 ≤ S2 M fun a b => K a b * ∫ (y : Space), qq M f (q a) y * qq M f (q b) y
  have r0 (a b) : rdm₁ u 0 (f a) (f b) = ∫ y, p a y * p b y := by simp only [ep, rdm₁_two ru (wf a) (wf b)]
  have r1 (a b) : rdm₁ u 1 (f a) (f b) = ∫ y, q a y * q b y := by simp only [eq, rdm₁_two ru (wf a) (wf b)]
  simp only [qq_qq hf hon (rp _) (rp _), qq_qq hf hon (rq _) (rq _), op, oq, ← r0, ← r1, mul_sub, S2_sub] at k0' k1'
  --> k0' : … ≤ (S2 M fun a b => K a b * rdm₁ u 0 (f a) (f b)) - S2 M fun a b => K a b * ∑ x ∈ range M, o2 f u b x * o2 f u a x
  --> k1' : … ≤ (S2 M fun a b => K a b * rdm₁ u 1 (f a) (f b)) - S2 M fun a b => K a b * ∑ x ∈ range M, o2 f u x b * o2 f u x a
  have zv (a b) (hb : b < M) : o2 f v a b = 0 := by
    simp only [o2, ev, mul_sum]; rw [integral_finsetSum _ fun c _ => by have := rP c; fun_prop]; /-> ⊢ ∑ i ∈ range M, ∫ (a_1 : Config 2), ten (f a) (f b) a_1 * ten (F i) (qq M f (p i)) a_1 = 0 -/ simp [ten_ten, ov_qq hf hon (rp _) hb]
  have zw (a b) (hb : a < M) : o2 f w a b = 0 := by
    simp only [o2, ew, mul_sum]; rw [integral_finsetSum _ fun c _ => by have := rQ c; fun_prop]; /-> ⊢ ∑ i ∈ range M, ∫ (a_1 : Config 2), ten (f a) (f b) a_1 * ten (qq M f (q i)) (F i) a_1 = 0 -/ simp [ten_ten, ov_qq hf hon (rq _) hb]
  obtain ⟨U, eU⟩ : ∃ U, U = gem M f (xb M X (o2 f u)) := ⟨_, rfl⟩
  have rU : Rapid U := eU ▸ rapid_gem rf _
  have oU (a b) (ha : a < M) (hb : b < M) : o2 f U a b = xb M X (o2 f u) a b := by
    rw [o2]; simp only [mul_comm _ (U _)]; rw [eU, int_gem rf (by fun_prop), S2_congr fun c hc d hd => by rw [o2, ten_ten, hon c hc a ha, hon d hd b hb]]
    --> ⊢ (S2 M fun c d => xb M X (o2 f u) c d * (dl c a * dl d b)) = xb M X (o2 f u) a b
    simp [S2, dl, ha, hb]
  have eY (y) : Xo M F f 0 u y + Xo M F f 1 u y = U y + v y + w y := by
    have a (z) : update y 0 z = ![z, y 1] := by funext i; /-> i : Fin (1 + 1)  ⊢ update y 0 z i = ![z, y 1] i -/ fin_cases i <;> rfl
    have b (z) : update y 1 z = ![y 0, z] := by funext i; /-> i : Fin (1 + 1)  ⊢ update y 1 z i = ![y 0, z] i -/ fin_cases i <;> rfl
    have : U y = ∑ c ∈ range M, F c (y 0) * cmb M (ov f (p c)) f (y 1) + ∑ c ∈ range M, F c (y 1) * cmb M (ov f (q c)) f (y 0) := by
      have := adj (M := M) X (fun a b => ten (f a) (f b) y) (o2 f u)
      --> this : (S2 M fun a d => ten (f a) (f d) y * xb M X (o2 f u) a d) = S2 M fun a d => Lx M X (fun a b => ten (f a) (f b) y) a d * o2 f u a d
      simp only [S2, mul_comm (ten _ _ _)] at this
      --> this : ∑ x ∈ range M, ∑ x_1 ∈ range M, xb M X (o2 f u) x x_1 * ten (f x) (f x_1) y = ∑ x ∈ range M, ∑ x_1 ∈ range M, Lx M X (fun a b => ten (f a) (f b) y) x x_1 * o2 f u x x_1
      rw [eU, gem, this]; simp only [Lx, add_mul, sum_add_distrib, ← eF, FX, cmb, op, oq]
      --> ⊢ ∑ x ∈ range M, ∑ x_1 ∈ range M, (∑ x_2 ∈ range M, X x x_2 * ten (f x_2) (f x_1) y) * o2 f u x x_1 + ∑ x ∈ range M, ∑ x_1 ∈ range M, (∑ x_2 ∈ range M, X x_1 x_2 * ten (f x) (f x_2) y) * o2 f u x x_1 = ∑ x ∈ range M, (∑ a ∈ range M, X x a * f a (y 0)) * ∑ x_1 ∈ range M, o2 f u x x_1 * f x_1 (y 1) + ∑ x ∈ range M, (∑ a ∈ range M, X x a * f a (y 1)) * ∑ x_1 ∈ range M, o2 f u x_1 x * f x_1 (y 0)
      simp only [mul_sum]; simp only [sum_mul, ten]; congr 1
      --> ⊢ ∑ x ∈ range M, ∑ x_1 ∈ range M, ∑ i ∈ range M, X x i * (f i (y 0) * f x_1 (y 1)) * o2 f u x x_1 = ∑ x ∈ range M, ∑ x_1 ∈ range M, ∑ i ∈ range M, X x i * f i (y 0) * (o2 f u x x_1 * f x_1 (y 1))
      · sc; sc; sc; /-> x✝⁴ : x✝⁵ ∈ range M;  x✝² : x✝³ ∈ range M;  x✝ : x✝¹ ∈ range M  ⊢ X x✝⁵ x✝¹ * (f x✝¹ (y 0) * f x✝³ (y 1)) * o2 f u x✝⁵ x✝³ = X x✝⁵ x✝¹ * f x✝¹ (y 0) * (o2 f u x✝⁵ x✝³ * f x✝³ (y 1)) -/ ring
      --> ⊢ ∑ x ∈ range M, ∑ x_1 ∈ range M, ∑ i ∈ range M, X x_1 i * (f x (y 0) * f i (y 1)) * o2 f u x x_1 = ∑ x ∈ range M, ∑ x_1 ∈ range M, ∑ i ∈ range M, X x i * f i (y 1) * (o2 f u x_1 x * f x_1 (y 0))
      · rw [sum_comm]; sc; sc; sc; /-> x✝⁴ : x✝⁵ ∈ range M;  x✝² : x✝³ ∈ range M;  x✝ : x✝¹ ∈ range M  ⊢ X x✝⁵ x✝¹ * (f x✝³ (y 0) * f x✝¹ (y 1)) * o2 f u x✝³ x✝⁵ = X x✝⁵ x✝¹ * f x✝¹ (y 1) * (o2 f u x✝³ x✝⁵ * f x✝³ (y 0)) -/ ring
    simp only [this, Xo, hop, a, b, ← ep, ← eq, ev, ew, ten, qq, ← sum_add_distrib]; sc; /-> x✝ : x✝¹ ∈ range M  ⊢ F x✝¹ (y 0) * p x✝¹ (y 1) + F x✝¹ (y 1) * q x✝¹ (y 0) = F x✝¹ (y 0) * cmb M (ov f (p x✝¹)) f (y 1) + F x✝¹ (y 1) * cmb M (ov f (q x✝¹)) f (y 0) + F x✝¹ (y 0) * (p x✝¹ (y 1) - cmb M (ov f (p x✝¹)) f (y 1)) + (q x✝¹ (y 0) - cmb M (ov f (q x✝¹)) f (y 0)) * F x✝¹ (y 1) -/ ring
  have P (s t : ℝ) : B4 M Vt (fun a b => s * o2 f u a b + xb M X (o2 f u) a b) (fun a b => s * o2 f u a b + xb M X (o2 f u) a b) ≤ ∫ y, VV y * (s * u y + U y + t * v y + t * w y) ^ 2 := by
    refine le_of_eq_of_le ?_ (hV _ (by fun_prop))
    --> ⊢ … = B4 M Vt (o2 f fun y => s * u y + U y + t * v y + t * w y) (o2 f fun y => s * u y + U y + t * v y + t * w y)
    have this (a b) : o2 f (fun y => s * u y + U y + t * v y + t * w y) a b = s * o2 f u a b + o2 f U a b + t * o2 f v a b + t * o2 f w a b := by
      simp only [o2, mul_add, mul_left_comm (ten _ _ _)]; /-> ⊢ ∫ (y : Config 2), s * (ten (f a) (f b) y * u y) + ten (f a) (f b) y * U y + t * (ten (f a) (f b) y * v y) + t * (ten (f a) (f b) y * w y) = (((s * ∫ (y : Config 2), ten (f a) (f b) y * u y) + ∫ (y : Config 2), ten (f a) (f b) y * U y) + t * ∫ (y : Config 2), ten (f a) (f b) y * v y) + t * ∫ (y : Config 2), ten (f a) (f b) y * w y -/ isplit
    exact S4_congr fun a ha b hb c hc d hd => by simp [this, zv, zw, oU, ha, hb, hc, hd]
  have I : ∫ y, (VV y * (1 * u y + U y + 1 * v y + 1 * w y) ^ 2 + η * (VV y * (0 * u y + U y + (-1/η) * v y + (-1/η) * w y) ^ 2)) ≤
      ∫ y, (VV y * u y ^ 2 + 2 * (VV y * ((U y + v y + w y) * u y)) + (1+η) * (VV y * (U y * U y)) + 2*(1+1/η) * (VV y * v y ^ 2) + 2*(1+1/η) * (VV y * w y ^ 2)) := by
    refine integral_mono (by fun_prop) (by fun_prop) fun y => sub_nonneg.1 ?_
    --> y : Config 2
    --> ⊢ 0 ≤ … - (VV y * (1 * u y + U y + 1 * v y + 1 * w y) ^ 2 + η * (VV y * (0 * u y + U y + -1 / η * v y + -1 / η * w y) ^ 2))
    refine le_of_le_of_eq (b := (1+1/η) * VV y * (v y - w y)^2) (by unfold VV; positivity) ?_
    --> ⊢ (1 + 1 / η) * VV y * (v y - w y) ^ 2 = …
    field_simp; /-> ⊢ (η + 1) * VV y * (v y - w y) ^ 2 = VV y * (η * (u y * (u y + 2 * (U y + v y + w y)) + U y ^ 2 * (1 + η)) + (η + 1) * v y ^ 2 * 2 + (η + 1) * w y ^ 2 * 2 - (η * (u y + U y + v y + w y) ^ 2 + (η * (u y * 0 + U y) + -v y + -w y) ^ 2)) -/ ring
  isplit at I
  --> I : (∫ (a : Config 2), VV a * (1 * u a + U a + 1 * v a + 1 * w a) ^ 2) + η * ∫ (a : Config 2), VV a * (0 * u a + U a + -1 / η * v a + -1 / η * w a) ^ 2 ≤ ((((∫ (a : Config 2), VV a * u a ^ 2) + 2 * ∫ (a : Config 2), VV a * ((U a + v a + w a) * u a)) + (1 + η) * ∫ (a : Config 2), VV a * (U a * U a)) + 2 * (1 + 1 / η) * ∫ (a : Config 2), VV a * v a ^ 2) + 2 * (1 + 1 / η) * ∫ (a : Config 2), VV a * w a ^ 2
  have UU := gem_gem (M := M) rf wVV (xb M X (o2 f u)) (xb M X (o2 f u))
  --> UU : ∫ (y : Config 2), VV y * (gem M f (xb M X (o2 f u)) y * gem M f (xb M X (o2 f u)) y) = B4 M (JJ VV f) (xb M X (o2 f u)) (xb M X (o2 f u))
  rw [← eU] at UU; rw [UU] at I
  --> I : … ≤ (… + (1 + η) * B4 M (JJ VV f) (xb M X (o2 f u)) (xb M X (o2 f u)) + …) + …
  --> UU : ∫ (y : Config 2), VV y * (U y * U y) = B4 M (JJ VV f) (xb M X (o2 f u)) (xb M X (o2 f u))
  have P1 := P 1 1
  --> P1 : (B4 M Vt (fun a b => 1 * o2 f u a b + xb M X (o2 f u) a b) fun a b => 1 * o2 f u a b + xb M X (o2 f u) a b) ≤ ∫ (y : Config 2), VV y * (1 * u y + U y + 1 * v y + 1 * w y) ^ 2
  have P2 := mul_le_mul_of_nonneg_left (P 0 (-1/η)) hη.le
  --> P2 : (η * B4 M Vt (fun a b => 0 * o2 f u a b + xb M X (o2 f u) a b) fun a b => 0 * o2 f u a b + xb M X (o2 f u) a b) ≤ η * ∫ (y : Config 2), VV y * (0 * u y + U y + -1 / η * v y + -1 / η * w y) ^ 2
  simp only [eY, mul_add (K _ _), S2_add]
  --> ⊢ … ≤ ((∫ (y : Config 2), VV y * u y ^ 2) + 2 * ∫ (y : Config 2), VV y * ((U y + v y + w y) * u y)) + ((S2 M fun a b => K a b * rdm₁ u 0 (f a) (f b)) + S2 M fun a b => K a b * rdm₁ u 1 (f a) (f b))
  generalize o2 f u = b at *
  --> b : ℕ → ℕ → ℝ;  op : ∀ (a b_1 : ℕ), ov f (p a) b_1 = b a b_1
  --> oq : ∀ (a b_1 : ℕ), ov f (q b_1) a = b a b_1
  --> k0' : … ≤ … - S2 M fun a b_1 => K a b_1 * ∑ x ∈ range M, b b_1 x * b a x
  --> k1' : … ≤ … - S2 M fun a b_1 => K a b_1 * ∑ x ∈ range M, b x b_1 * b x a;  eU : U = gem M f (xb M X b)
  --> oU : ∀ (a b_1 : ℕ), a < M → b_1 < M → o2 f U a b_1 = xb M X b a b_1
  --> P : ∀ (s t : ℝ), (B4 M Vt (fun a b_1 => s * b a b_1 + xb M X b a b_1) fun a b_1 => s * b a b_1 + xb M X b a b_1) ≤ …
  --> I : … ≤ (… + (1 + η) * B4 M (JJ VV f) (xb M X b) (xb M X b) + …) + …
  --> UU : ∫ (y : Config 2), VV y * (U y * U y) = B4 M (JJ VV f) (xb M X b) (xb M X b)
  --> P1 : (B4 M Vt (fun a b_1 => 1 * b a b_1 + xb M X b a b_1) fun a b_1 => 1 * b a b_1 + xb M X b a b_1) ≤ …
  --> P2 : (η * B4 M Vt (fun a b_1 => 0 * b a b_1 + xb M X b a b_1) fun a b_1 => 0 * b a b_1 + xb M X b a b_1) ≤ …
  --> ⊢ B4 M (AA M X K η Vt (JJ VV f)) b b ≤ …
  have E1 : B4 M (AA M X K η Vt (JJ VV f)) b b = B4 M Vt b b + B4 M Vt b (xb M X b) + B4 M Vt (xb M X b) b
      + (1+η) * B4 M (fun a b c d => Vt a b c d - JJ VV f a b c d) (xb M X b) (xb M X b)
      + S2 M (fun a c => K a c * ∑ d ∈ range M, b c d * b a d) + S2 M (fun a c => K a c * ∑ d ∈ range M, b d c * b d a) := by
    rw [B4_r, B4_l, B4_l, B4_r]
    --> ⊢ B4 M (AA M X K η Vt (JJ VV f)) b b = (B4 M Vt b b + B4 M (fun a b => Lx M X (Vt a b)) b b + B4 M (fun a b c d => Lx M X (fun a b => Vt a b c d) a b) b b + (1 + η) * B4 M (fun a b => Lx M X fun c d => Lx M X (fun a b => Vt a b c d - JJ VV f a b c d) a b) b b + …) + …
    unfold AA; generalize 1+η = s
    --> s : ℝ
    --> ⊢ B4 M (fun a b c d => Vt a b c d + Lx M X (Vt a b) c d + Lx M X (fun a b => Vt a b c d) a b + s * Lx M X (fun c d => …) c d + dl b d * K a c + dl a c * K b d) b b = (B4 M Vt b b + B4 M (fun a b => Lx M X (Vt a b)) b b + B4 M (fun a b c d => Lx M X (fun a b => Vt a b c d) a b) b b + s * B4 M (fun a b => Lx M X fun c d => Lx M X (fun a b => Vt a b c d - JJ VV f a b c d) a b) b b + …) + …
    simp only [B4, add_mul, mul_assoc, S4_add, S4_mul, d24, d13, mul_sum]
    congr 1; congr 1
    --> ⊢ (S2 M fun a c => ∑ b_1 ∈ range M, K a c * (b a b_1 * b c b_1)) = S2 M fun a c => ∑ i ∈ range M, K a c * (b c i * b a i)
    all_goals (sc; sc; sc; ring)
  rw [E1]
  --> ⊢ ((B4 M Vt b b + B4 M Vt b (xb M X b) + B4 M Vt (xb M X b) b + (1 + η) * B4 M (fun a b c d => Vt a b c d - JJ VV f a b c d) (xb M X b) (xb M X b) + S2 M fun a c => K a c * ∑ d ∈ range M, b c d * b a d) + S2 M fun a c => K a c * ∑ d ∈ range M, b d c * b d a) ≤ …
  simp only [B4, one_mul, zero_mul, zero_add, add_mul, mul_add, sub_mul, S4_add, S4_sub] at P1 P2 I ⊢
  --> P1 : ((S4 M fun a b_1 c d => Vt a b_1 c d * (b a b_1 * b c d)) + S4 M fun a b_1 c d => Vt a b_1 c d * (xb M X b a b_1 * b c d)) + ((S4 M fun a b_1 c d => Vt a b_1 c d * (b a b_1 * xb M X b c d)) + S4 M fun a b_1 c d => Vt a b_1 c d * (xb M X b a b_1 * xb M X b c d)) ≤ ∫ (y : Config 2), VV y * (u y + U y + v y + w y) ^ 2
  --> P2 : (η * S4 M fun a b_1 c d => Vt a b_1 c d * (xb M X b a b_1 * xb M X b c d)) ≤ η * ∫ (y : Config 2), VV y * (U y + -1 / η * v y + -1 / η * w y) ^ 2
  --> ⊢ (long)
  linarith
end W
end
end

-- Module Ort
def Ort.Facts : Prop :=
  (∀ «k» : ℕ, «k» < (Numerics.«oM») → ((0 : ℝ) < ((Numerics.«oS» «k» «k») - (∑ «b» ∈ Finset.range «k», ((∑ «l» ∈ Finset.range (Numerics.«oM»), ((Numerics.«oL» «b» «l») * (Numerics.«oS» «l» «k»))) ^ (2 : ℕ)))))) ∧
  (∀ «i» : ℕ, «i» < (Numerics.«oN») → (∀ «j» : ℕ, «j» < (Numerics.«oN») → ((((Numerics.«qI» (Numerics.«qX» «i» «j»)) = «i») ∧ ((Numerics.«qJ» (Numerics.«qX» «i» «j»)) = «j»)) ∨ (((Numerics.«qI» (Numerics.«qX» «i» «j»)) = «j») ∧ ((Numerics.«qJ» (Numerics.«qX» «i» «j»)) = «i»))))) ∧
  True
section
open QM Finset Numerics Real
noncomputable section
namespace W
def ff (a : ℕ) := cmb oN (oC a) gg
lemma orb_ff (a) : Orb (ff a) := orb_cmb orb_gg _
@[fun_prop] lemma trial_ff (a) : Trial (ff a) := (orb_ff a).t
lemma kd_eq : kd = dl := by funext a b; simp [kd, dl]
lemma on_ff (h : Ort.Facts) : ON oM ff := by
  let g (a) := cmb oN (oC0 a) gg
  have tg (a) : Trial (g a) := trial_cmb trial_gg _
  have S (a b) : oS a b = ∫ x, g a x * g b x := by simp only [g, cmb_ov trial_gg trial_gg, oS, oS1, gG_eq, DD0]
  have e (a) : ff a = cmb oM (oL a) g := by rw [cmb_cmb]; /-> ⊢ ff a = cmb oN (fun i => ∑ a_1 ∈ range oM, oL a a_1 * oC0 a_1 i) gg -/ rfl
  have o (b k) : ∑ l ∈ range oM, oL b l * oS l k = ov ff (g k) b := by
    rw [ov, e, int_cmb tg (tg k).rapid]; /-> ⊢ ∑ l ∈ range oM, oL b l * oS l k = ∑ a ∈ range oM, oL b a * ov g (g k) a -/ simp only [S, ov]
  suffices ∀ k ≤ oM, ON k ff from this _ le_rfl
  --> ⊢ ∀ k ≤ oM, ON k ff
  intro k hk
  --> k : ℕ;  hk : k ≤ oM
  induction k with
  --> hk : 0 ≤ oM  ⊢ ON 0 ff
  | zero => intro a h; /-> a : ℕ;  h : a < 0  ⊢ ∀ b < 0, ∫ (y : Space), ff a y * ff b y = dl a b -/ omega
  | succ k ih =>
    --> ih : k ≤ oM → ON k ff;  hk : k + 1 ≤ oM  ⊢ ON (k + 1) ff
    have ih := ih (by omega)
    --> ih : ON k ff
    have p := h.1 k hk
    --> p : 0 < oS k k - ∑ b ∈ range k, (∑ l ∈ range oM, oL b l * oS l k) ^ 2
    simp only [o] at p
    --> p : 0 < oS k k - ∑ x ∈ range k, ov ff (g k) x ^ 2
    have n := qq_qq trial_ff ih (tg k).rapid (tg k).rapid
    --> n : ∫ (y : Space), qq k ff (g k) y * qq k ff (g k) y = (∫ (y : Space), g k y * g k y) - ∑ a ∈ range k, ov ff (g k) a * ov ff (g k) a
    have f (x) : ff k x = (√(oS k k - ∑ b ∈ range k, ov ff (g k) b ^ 2))⁻¹ * qq k ff (g k) x := by
      have c : cmb k (ov ff (g k)) ff = cmb k (ov ff (g k)) fun a => cmb oM (oL a) g := by simp only [← e]
      rw [qq, c, cmb_cmb, e, ← sum_dl (M := oM) hk (g · x), cmb, cmb, ← sum_sub_distrib, mul_sum]; sc
      --> x✝ : x✝¹ ∈ range oM
      --> ⊢ oL k x✝¹ * g x✝¹ x = … * (dl k x✝¹ * g x✝¹ x - (∑ a ∈ range k, ov ff (g k) a * oL a x✝¹) * g x✝¹ x)
      rw [oL]; simp only [o, kd_eq]; /-> ⊢ (dl k x✝¹ - ∑ x ∈ range k, ov ff (g k) x * oL x x✝¹) / √(oS k k - ∑ x ∈ range k, ov ff (g k) x ^ 2) * g x✝¹ x = (√(oS k k - ∑ x ∈ range k, ov ff (g k) x ^ 2))⁻¹ * (dl k x✝¹ * g x✝¹ x - (∑ x ∈ range k, ov ff (g k) x * oL x x✝¹) * g x✝¹ x) -/ ring
    have z (a) (ha : a < k) : ∫ x, ff a x * ff k x = 0 := by
      simp only [f, mul_left_comm (ff _ _), integral_const_mul, ov_qq trial_ff ih (tg k).rapid ha, mul_zero]
    intro a ha b hb
    --> a : ℕ;  ha : a < k + 1;  b : ℕ;  hb : b < k + 1  ⊢ ∫ (y : Space), ff a y * ff b y = dl a b
    rcases Nat.lt_succ_iff_lt_or_eq.1 ha with ha | ha <;> rcases Nat.lt_succ_iff_lt_or_eq.1 hb with hb | hb
    --> ha : a < k;  hb : b < k
    · exact ih a ha b hb
    --> ha : a < k;  hb : b = k
    · simp [hb, z a ha, dl, ha.ne]
    --> ha : a = k;  hb : b < k
    · simp [ha, mul_comm (ff k _), z b hb, dl, hb.ne']
    --> ha : a = k;  hb : b = k
    · simp only [ha, hb, f, mul_mul_mul_comm _ (qq _ _ _ _), integral_const_mul, n, ← S]
      --> ⊢ (√(oS k k - ∑ b ∈ range k, ov ff (g k) b ^ 2))⁻¹ * (√(oS k k - ∑ b ∈ range k, ov ff (g k) b ^ 2))⁻¹ * (oS k k - ∑ a ∈ range k, ov ff (g k) a * ov ff (g k) a) = dl k k
      simp [← sq, sq_sqrt p.le, dl, p.ne']
lemma coef0 (t i) (h : t ≠ 2 * i) : qm_gauss_coefficient t i 0 = 0 := by
  induction i generalizing t with
  | zero => rw [qm_gauss_coefficient, if_pos (by omega)]
  | succ i ih =>
    rw [qm_gauss_coefficient]; split_ifs; rfl; contradiction
    by_cases h : t = 1; simp [h]
    simp [ih (t-2) (by omega)]
lemma hc_odd {t} (h : ¬t % 2 = 0) : hc0 t = 0 := coef0 _ _ (by omega)
lemma hc_succ (t : ℕ) : hc0 (t+2) = (t+1) * hc0 t := by
  by_cases h : t % 2 = 0
  --> h : t % 2 = 0
  · rw [hc0, qm_gauss_coefficient, if_neg (by omega), if_neg (by omega)]; /-> ⊢ 0 * qm_gauss_coefficient (t + 2 - 1) ((t + 2) / 2 - 1) 0 + ↑(t + 2 - 1) * qm_gauss_coefficient (t + 2 - 2) ((t + 2) / 2 - 1) 0 = (↑t + 1) * hc0 t -/ simp [hc0]
  --> h : ¬t % 2 = 0
  · rw [hc_odd h, hc_odd (by omega)]; /-> ⊢ 0 = (↑t + 1) * 0 -/ simp
def FF (w d : ℝ) (n : ℕ) := (-2*w)^n * boys n (w * d^2)
lemma hc_ax (w d n t u v) : hermiteCoulomb n w ![t, u, v] (ax d) = hc0 t * hc0 u * ∑ k ∈ range (v+1), qm_gauss_coefficient v k d * FF w d (n + t/2 + u/2 + k) := by
  have s (t) (F : ℕ → ℝ) : ∑ i ∈ range (t+1), qm_gauss_coefficient t i 0 * F i = hc0 t * F (t/2) :=
    sum_eq_single_of_mem (t/2) (by grind) fun i _ h => by rw [coef0 _ _ (by omega), zero_mul]
  simp [hermiteCoulomb_eq_sum, ax, s, FF, mul_assoc]
lemma ax_sub (a b) : ax a - ax b = ax (a-b) := by ext k; fin_cases k <;> simp [ax]
lemma hs (i j F) : hermiteSum (gA i) (ax (gZ i)) ![gX i, gY i, 0] (gA j) (ax (gZ j)) ![gX j, gY j, 0] F =
    ∑ t ∈ range (gX i + gX j + 1), hEx i j t * ∑ u ∈ range (gY i + gY j + 1), hEy i j u * F ![t, u, 0] := by
  simp [hermiteSum, hEx, hEy, ax, mul_assoc]
lemma pc (i j) : productCentre (gA i) (ax (gZ i)) (gA j) (ax (gZ j)) = ax (hP i j) := by
  ext k; /-> k : Fin 3  ⊢ (productCentre (gA i) (ax (gZ i)) (gA j) (ax (gZ j))).ofLp k = (ax (hP i j)).ofLp k -/ fin_cases k <;> simp [productCentre, ax, hP]
lemma oV0_eq (c i j) : oV0 c i j = ∫ x, 1 / ‖x - ax (nC c)‖ * (gg i x * gg j x) := by
  unfold gg gz; rw [gto_coulomb (add_pos (gA_pos i) (gA_pos j)), hs, pc, ax_sub]; simp only [hermiteCoulomb_eq]; /-> ⊢ oV0 c i j = 2 * π / (gA i + gA j) * ∑ x ∈ range (gX i + gX j + 1), hEx i j x * ∑ x_1 ∈ range (gY i + gY j + 1), hEy i j x_1 * qm_hermite_coulomb (gA i + gA j) (![x, x_1, 0] 0) (![x, x_1, 0] 1) (![x, x_1, 0] 2) ((ax (hP i j - nC c)).ofLp 0) ((ax (hP i j - nC c)).ofLp 1) ((ax (hP i j - nC c)).ofLp 2) -/ rfl
def KK (m : ℕ) (x : Space) := if m = 0 then 1 / ‖x‖ else ‖x‖
@[fun_prop] lemma wKK (m) : Weight (KK m) := by
  unfold KK; split_ifs
  · simpa using (by fun_prop : Weight fun x : Space => 1 / ‖x - 0‖)
  · fun_prop
def GG (m : ℕ) (w d : ℝ) (n : ℕ) := if m = 0 then FF w d n else hPhi n w d (FF w d (n-1)) (FF w d n) (FF w d (n+1)) (FF w d (n+2))
lemma cf (d : ℝ) : qm_gauss_coefficient 0 0 d = 1 ∧ qm_gauss_coefficient 1 0 d = 0 ∧ qm_gauss_coefficient 1 1 d = d ∧ qm_gauss_coefficient 2 0 d = 0 ∧ qm_gauss_coefficient 2 1 d = 1 ∧ qm_gauss_coefficient 2 2 d = d^2 := by
  have a : qm_gauss_coefficient 0 0 d = 1 := by rw [qm_gauss_coefficient]; /-> ⊢ (if 0 < 0 ∨ 2 * 0 < 0 then 0 else if 0 = 0 then 1 else d * qm_gauss_coefficient (0 - 1) (0 - 1) d + ↑(0 - 1) * qm_gauss_coefficient (0 - 2) (0 - 1) d) = 1 -/ simp
  have b : qm_gauss_coefficient 1 0 d = 0 := by rw [qm_gauss_coefficient]; /-> ⊢ (if 1 < 0 ∨ 2 * 0 < 1 then 0 else if 0 = 0 then 1 else d * qm_gauss_coefficient (1 - 1) (0 - 1) d + ↑(1 - 1) * qm_gauss_coefficient (1 - 2) (0 - 1) d) = 0 -/ simp
  have c : qm_gauss_coefficient 1 1 d = d := by rw [qm_gauss_coefficient]; /-> ⊢ (if 1 < 1 ∨ 2 * 1 < 1 then 0 else if 1 = 0 then 1 else d * qm_gauss_coefficient (1 - 1) (1 - 1) d + ↑(1 - 1) * qm_gauss_coefficient (1 - 2) (1 - 1) d) = d -/ simp [a]
  have e : qm_gauss_coefficient 0 1 d = 0 := by rw [qm_gauss_coefficient]; /-> ⊢ (if 0 < 1 ∨ 2 * 1 < 0 then 0 else if 1 = 0 then 1 else d * qm_gauss_coefficient (0 - 1) (1 - 1) d + ↑(0 - 1) * qm_gauss_coefficient (0 - 2) (1 - 1) d) = 0 -/ simp
  refine ⟨a, b, c, ?_, ?_, ?_⟩ <;> (rw [qm_gauss_coefficient]; simp [a, b, c, e, sq])
lemma kint {w : ℝ} (hw : 0 < w) (m P Q t u) : ∫ x, KK m (x - ax Q) * hermiteGauss w ![t, u, 0] (ax P - x) = 2*π/w * (hc0 t * hc0 u * GG m w (P-Q) (t/2+u/2)) := by
  unfold KK GG; split_ifs
  --> h✝ : m = 0
  --> ⊢ ∫ (x : Space), 1 / ‖x - ax Q‖ * … = 2 * π / w * (hc0 t * hc0 u * FF w (P - Q) (t / 2 + u / 2))
  · rw [hermiteGauss_coulomb hw, ax_sub, hc_ax]; /-> ⊢ 2 * π / w * (hc0 t * hc0 u * ∑ k ∈ range (0 + 1), qm_gauss_coefficient 0 k (P - Q) * FF w (P - Q) (0 + t / 2 + u / 2 + k)) = … -/ simp [cf]
  --> h✝ : ¬m = 0
  --> ⊢ ∫ (x : Space), ‖x - ax Q‖ * … = 2 * π / w * (hc0 t * hc0 u * hPhi (t / 2 + u / 2) w (P - Q) (FF w (P - Q) (t / 2 + u / 2 - 1)) (FF w (P - Q) (t / 2 + u / 2)) (FF w (P - Q) (t / 2 + u / 2 + 1)) (FF w (P - Q) (t / 2 + u / 2 + 2)))
  have D (n : ℕ) (x) : qm_gauss_derivative (n+1) w x = -2*w*(x * qm_gauss_derivative n w x + n * qm_gauss_derivative (n-1) w x) := by
    rw [qm_gauss_derivative]; cases n
    --> ⊢ (if 0 + 1 = 0 then 1 else -2 * w * if 0 + 1 = 1 then x else x * qm_gauss_derivative (0 + 1 - 1) w x + ↑(0 + 1 - 1) * qm_gauss_derivative (0 + 1 - 2) w x) = -2 * w * (x * qm_gauss_derivative 0 w x + ↑0 * qm_gauss_derivative (0 - 1) w x)
    · simp [qm_gauss_derivative]
    --> ⊢ (if n✝ + 1 + 1 = 0 then 1 else -2 * w * if n✝ + 1 + 1 = 1 then x else x * qm_gauss_derivative (n✝ + 1 + 1 - 1) w x + ↑(n✝ + 1 + 1 - 1) * qm_gauss_derivative (n✝ + 1 + 1 - 2) w x) = -2 * w * (x * qm_gauss_derivative (n✝ + 1) w x + ↑(n✝ + 1) * qm_gauss_derivative (n✝ + 1 - 1) w x)
    · simp
  have D2 (n : ℕ) (x) : qm_gauss_derivative (n+2) w x = 4*w^2 * ((x^2 - (2*n+1)/(2*w)) * qm_gauss_derivative n w x - n*(n-1) * qm_gauss_derivative (n-2) w x) := by
    rw [D, D]; cases n with
    --> ⊢ -2 * w * (x * (-2 * w * (x * qm_gauss_derivative 0 w x + ↑0 * qm_gauss_derivative (0 - 1) w x)) + ↑(0 + 1) * qm_gauss_derivative (0 + 1 - 1) w x) = 4 * w ^ 2 * ((x ^ 2 - (2 * ↑0 + 1) / (2 * w)) * qm_gauss_derivative 0 w x - ↑0 * (↑0 - 1) * qm_gauss_derivative (0 - 2) w x)
    | zero => simp; field_simp; /-> ⊢ -(2 ^ 2 * qm_gauss_derivative 0 w x * (-(2 * w * x ^ 2) + 1)) = qm_gauss_derivative 0 w x * 4 * (2 * w * x ^ 2 - 1) -/ ring
    --> ⊢ -2 * w * (x * (-2 * w * (x * qm_gauss_derivative (n + 1) w x + ↑(n + 1) * qm_gauss_derivative (n + 1 - 1) w x)) + ↑(n + 1 + 1) * qm_gauss_derivative (n + 1 + 1 - 1) w x) = 4 * w ^ 2 * ((x ^ 2 - (2 * ↑(n + 1) + 1) / (2 * w)) * qm_gauss_derivative (n + 1) w x - ↑(n + 1) * (↑(n + 1) - 1) * qm_gauss_derivative (n + 1 - 2) w x)
    | succ n => simp [D n]; field_simp; /-> ⊢ -(2 ^ 2 * (-(x * (-(2 * w * x * (x * qm_gauss_derivative n w x + ↑n * qm_gauss_derivative (n - 1) w x)) + qm_gauss_derivative n w x * (↑n + 1))) + -((x * qm_gauss_derivative n w x + ↑n * qm_gauss_derivative (n - 1) w x) * (↑n + 1 + 1)))) = 4 * (-((x * qm_gauss_derivative n w x + ↑n * qm_gauss_derivative (n - 1) w x) * (2 * w * x ^ 2 - (2 * (↑n + 1) + 1))) - ↑n * qm_gauss_derivative (n - 1) w x * (↑n + 1)) -/ ring
  obtain ⟨H, eH⟩ : ∃ H : ℕ → ℕ → ℕ → Space → ℝ, ∀ a b c x, H a b c x = 1 / ‖x - ax Q‖ * hermiteGauss w ![a, b, c] (ax P - x) := ⟨_, fun _ _ _ _ => rfl⟩
  have iH (a b c) : Integrable (H a b c) := by rw [funext (eH a b c)]; /-> ⊢ Integrable (fun x => 1 / ‖x - ax Q‖ * hermiteGauss w ![a, b, c] (ax P - x)) volume -/ fun_prop (disch := assumption)
  have e (x) : ‖x - ax Q‖ * hermiteGauss w ![t, u, 0] (ax P - x) = 1/(4*w^2) * H (t+2) u 0 x + 1/(4*w^2) * H t (u+2) 0 x + 1/(4*w^2) * H t u 2 x
      + ((2*t+2*u+3)/(2*w) + (P-Q)^2) * H t u 0 x + (t*(t-1)) * H (t-2) u 0 x + (u*(u-1)) * H t (u-2) 0 x + (P-Q)/w * H t u 1 x := by
    rw [show ‖x - ax Q‖ = 1 / ‖x - ax Q‖ * ‖x - ax Q‖ ^ 2 by by_cases h : ‖x - ax Q‖ = 0 <;> simp [sq, h], nsq]
    --> ⊢ 1 / ‖x - ax Q‖ * ((x - ax Q).ofLp 0 ^ 2 + (x - ax Q).ofLp 1 ^ 2 + (x - ax Q).ofLp 2 ^ 2) * … = …
    simp only [eH, hermiteGauss, Fin.prod_univ_three]
    generalize 1 / ‖x - ax Q‖ = r; generalize exp _ = E
    --> r E : ℝ  ⊢ (long)
    simp [D2, D 0, ax]; field_simp; ring
  simp only [e]
  --> ⊢ ∫ (x : Space), 1 / (4 * w ^ 2) * H (t + 2) u 0 x + 1 / (4 * w ^ 2) * H t (u + 2) 0 x + 1 / (4 * w ^ 2) * H t u 2 x + ((2 * ↑t + 2 * ↑u + 3) / (2 * w) + (P - Q) ^ 2) * H t u 0 x + ↑t * (↑t - 1) * H (t - 2) u 0 x + ↑u * (↑u - 1) * H t (u - 2) 0 x + (P - Q) / w * H t u 1 x = …
  rw [integral_add, integral_add, integral_add, integral_add, integral_add, integral_add]
  any_goals (repeat' apply Integrable.add) <;> exact (iH _ _ _).const_mul _
  --> ⊢ ((((((∫ (a : Space), 1 / (4 * w ^ 2) * H (t + 2) u 0 a) + ∫ (a : Space), 1 / (4 * w ^ 2) * H t (u + 2) 0 a) + ∫ (a : Space), 1 / (4 * w ^ 2) * H t u 2 a) + ∫ (a : Space), … * H t u 0 a) + ∫ (a : Space), ↑t * (↑t - 1) * H (t - 2) u 0 a) + ∫ (a : Space), ↑u * (↑u - 1) * H t (u - 2) 0 a) + ∫ (a : Space), (P - Q) / w * H t u 1 a = …
  simp only [integral_const_mul]; simp only [eH, hermiteGauss_coulomb hw, ax_sub, hc_ax, hc_succ]
  have lo (t n : ℕ) : t*(t-1) * hc0 (t-2) * FF w (P-Q) ((t-2)/2 + n) = t * hc0 t * FF w (P-Q) (t/2+n-1) := by
    rcases t with _ | _ | t
    --> e : ∀ (x : Space), ‖x - ax Q‖ * hermiteGauss w ![t, u, 0] (ax P - x) = 1 / (4 * w ^ 2) * H (t + 2) u 0 x + 1 / (4 * w ^ 2) * H t (u + 2) 0 x + 1 / (4 * w ^ 2) * H t u 2 x + ((2 * ↑t + 2 * ↑u + 3) / (2 * w) + (P - Q) ^ 2) * H t u 0 x + ↑t * (↑t - 1) * H (t - 2) u 0 x + ↑u * (↑u - 1) * H t (u - 2) 0 x + (P - Q) / w * H t u 1 x
    --> ⊢ ↑0 * (↑0 - 1) * hc0 (0 - 2) * FF w (P - Q) ((0 - 2) / 2 + n) = ↑0 * hc0 0 * FF w (P - Q) (0 / 2 + n - 1)
    · simp
    --> e : ∀ (x : Space), ‖x - ax Q‖ * hermiteGauss w ![t, u, 0] (ax P - x) = 1 / (4 * w ^ 2) * H (t + 2) u 0 x + 1 / (4 * w ^ 2) * H t (u + 2) 0 x + 1 / (4 * w ^ 2) * H t u 2 x + ((2 * ↑t + 2 * ↑u + 3) / (2 * w) + (P - Q) ^ 2) * H t u 0 x + ↑t * (↑t - 1) * H (t - 2) u 0 x + ↑u * (↑u - 1) * H t (u - 2) 0 x + (P - Q) / w * H t u 1 x
    --> ⊢ ↑(0 + 1) * (↑(0 + 1) - 1) * hc0 (0 + 1 - 2) * FF w (P - Q) ((0 + 1 - 2) / 2 + n) = ↑(0 + 1) * hc0 (0 + 1) * FF w (P - Q) ((0 + 1) / 2 + n - 1)
    · simp [hc_odd (t := 1)]
    --> ⊢ ↑(t + 1 + 1) * (↑(t + 1 + 1) - 1) * hc0 (t + 1 + 1 - 2) * FF w (P - Q) ((t + 1 + 1 - 2) / 2 + n) = ↑(t + 1 + 1) * hc0 (t + 1 + 1) * FF w (P - Q) ((t + 1 + 1) / 2 + n - 1)
    · rw [hc_succ, show (t+1+1)/2+n-1 = (t+1+1-2)/2+n by omega]; /-> ⊢ … = ↑(t + 1 + 1) * ((↑t + 1) * hc0 t) * FF w (P - Q) ((t + 1 + 1 - 2) / 2 + n) -/ simp [mul_assoc]
  have ev (t : ℕ) : (t : ℝ) * hc0 t = 2 * (t/2 : ℕ) * hc0 t := by
    by_cases h : t % 2 = 0
    --> h : t % 2 = 0
    · congr 1; norm_cast; /-> ⊢ t = 2 * (t / 2) -/ omega
    --> h : ¬t % 2 = 0
    · simp [hc_odd h]
  have a := lo t (u/2); have b := lo u (t/2); have c := ev t; have d := ev u
  --> a : ↑t * (↑t - 1) * hc0 (t - 2) * FF w (P - Q) ((t - 2) / 2 + u / 2) = ↑t * hc0 t * FF w (P - Q) (t / 2 + u / 2 - 1)
  --> b : ↑u * (↑u - 1) * hc0 (u - 2) * FF w (P - Q) ((u - 2) / 2 + t / 2) = ↑u * hc0 u * FF w (P - Q) (u / 2 + t / 2 - 1)
  --> c : ↑t * hc0 t = 2 * ↑(t / 2) * hc0 t;  d : ↑u * hc0 u = 2 * ↑(u / 2) * hc0 u  ⊢ (long)
  simp only [add_comm _ (t/2)] at b
  --> b : ↑u * (↑u - 1) * hc0 (u - 2) * FF w (P - Q) (t / 2 + (u - 2) / 2) = ↑u * hc0 u * FF w (P - Q) (t / 2 + u / 2 - 1)
  --> ⊢ (long)
  simp [sum_range_succ, cf, hPhi, ← add_assoc, Nat.add_right_comm (t/2) 1]
  linear_combination (2*π/w) * (hc0 u * a + hc0 t * b + (hc0 u * c + hc0 t * d) * (FF w (P-Q) (t/2+u/2-1) + FF w (P-Q) (t/2+u/2) / w + FF w (P-Q) (t/2+u/2+1) / (4*w^2)))
def KV (m : ℕ) (y : Config 2) := KK m (y 0 - y 1)
@[fun_prop] lemma wKV (m) : Weight (KV m) := by unfold KV KK; /-> ⊢ Weight fun y => if m = 0 then 1 / ‖y 0 - y 1‖ else ‖y 0 - y 1‖ -/ split_ifs <;> fun_prop
lemma eri_eq (m i j k l) : JJ (KV m) gg i k j l = eri m i j k l ∧ (pcl i j ≠ pcl k l → JJ (KV m) gg i k j l = 0) := by
  have hp := add_pos (gA_pos i) (gA_pos j); have hq := add_pos (gA_pos k) (gA_pos l)
  --> hp : 0 < gA i + gA j;  hq : 0 < gA k + gA l
  have e : JJ (KV m) gg i k j l = ∫ x, ∫ y, gg i x * gg j x * (gg k y * gg l y) * KK m (x - y) := by
    have rg := fun a => (trial_gg a).rapid
    --> rg : ∀ (a : ℕ), Rapid (gg a)
    have r1 := rapid_ten (rg i) (rg k); have r2 := rapid_ten (rg j) (rg l)
    --> r1 : Rapid (ten (gg i) (gg k));  r2 : Rapid (ten (gg j) (gg l))
    rw [JJ, (integral_two_particles (by fun_prop)).1]; ic x; ic y; simp [KV, ten]; /-> x y : Space  ⊢ KK m (x - y) * (gg i x * gg k y * (gg j x * gg l y)) = gg i x * gg j x * (gg k y * gg l y) * KK m (x - y) -/ ring
  have x0 {i j t} (h : ¬(gX i + gX j + t) % 2 = 0) : hEx i j t = 0 := by simp [hEx, qm_product, (ex0 _ (gX i) (gX j) t).1 (by omega)]
  have y0 {i j t} (h : (gY i + gY j + t) % 2 = 1) : hEy i j t = 0 := by simp [hEy, qm_product, (ex0 _ _ _ _).1 h]
  have ad (t u r s : ℕ) : ![t, u, 0] + ![r, s, 0] = ![t+r, u+s, 0] := by simp
  rw [e]; unfold gg gz; rw [gto_interaction hp hq (wKK m)]
  simp only [hs, pc, hermiteGauss_interaction hp hq (wKK m), ad, kint (div_pos (mul_pos hp hq) (add_pos hp hq))]
  constructor
  · unfold eri; extract_lets p q w d L x e top F G
    --> p q w d : ℝ;  L : ℕ;  x e top : ℝ;  F G : ℕ → ℝ  ⊢ (long)
    have hG (n) (h : n ≤ L) : G n = GG m w d n := by
      have this (n) (h : n ≤ L+2) : F n = FF w d n := congrArg _ (boys_down h x)
      simp (disch := omega) only [G, GG, this]
    rw [mul_sum]; refine sum_congr rfl fun t ht => ?_
    --> t : ℕ;  ht : t ∈ range (gX i + gX j + 1)  ⊢ (long)
    split_ifs with h; swap; /-> h : ¬(gX i + gX j + t) % 2 = 0  ⊢ (long) -/ simp [x0 h]
    --> h : (gX i + gX j + t) % 2 = 0  ⊢ (long)
    rw [mul_left_comm]; congr 1
    rw [mul_sum]; refine sum_congr rfl fun u hu => ?_
    --> u : ℕ;  hu : u ∈ range (gY i + gY j + 1)  ⊢ (long)
    split_ifs with h; /-> h : (gY i + gY j + u) % 2 = 1  ⊢ (long) -/ simp [y0 h]
    --> h : ¬(gY i + gY j + u) % 2 = 1  ⊢ (long)
    rw [mul_left_comm]; congr 1
    rw [mul_sum]; refine sum_congr rfl fun r hr => ?_
    --> r : ℕ;  hr : r ∈ range (gX k + gX l + 1)  ⊢ (long)
    split_ifs with h; swap; simp [hc_odd h]
    --> h : (t + r) % 2 = 0  ⊢ (long)
    rw [mul_left_comm]; congr 1
    rw [mul_sum]; refine sum_congr rfl fun s hs => ?_
    --> s : ℕ;  hs : s ∈ range (gY k + gY l + 1)  ⊢ (long)
    split_ifs with h; swap; /-> h : ¬(u + s) % 2 = 0  ⊢ hEy k l s * ((-1) ^ (![r, s, 0] 0 + ![r, s, 0] 1 + ![r, s, 0] 2) * √(π / (gA i + gA j + (gA k + gA l))) ^ 3 * (2 * π / ((gA i + gA j) * (gA k + gA l) / (gA i + gA j + (gA k + gA l))) * (hc0 (t + r) * hc0 (u + s) * GG m ((gA i + gA j) * (gA k + gA l) / (gA i + gA j + (gA k + gA l))) (hP i j - hP k l) ((t + r) / 2 + (u + s) / 2)))) = √(π / (p + q)) ^ 3 * (2 * π / w) * 0 -/ simp [hc_odd h]
    --> h : (u + s) % 2 = 0  ⊢ (long)
    rw [hG _ (by simp only [mem_range] at ht hu hr hs; /-> ht : t < gX i + gX j + 1;  hu : u < gY i + gY j + 1;  hr : r < gX k + gX l + 1;  hs : s < gY k + gY l + 1  ⊢ (t + r) / 2 + (u + s) / 2 ≤ L -/ omega)]
    simp [p, q, w, d]; ac_rfl
  · intro h; simp only [mul_sum]
    --> h : pcl i j ≠ pcl k l  ⊢ (long)
    refine sum_eq_zero fun t _ => sum_eq_zero fun u _ => sum_eq_zero fun r _ => sum_eq_zero fun s _ => ?_
    --> t : ℕ;  x✝³ : t ∈ range (gX i + gX j + 1);  u : ℕ;  x✝² : u ∈ range (gY i + gY j + 1);  r : ℕ
    --> x✝¹ : r ∈ range (gX k + gX l + 1);  s : ℕ;  x✝ : s ∈ range (gY k + gY l + 1)
    --> ⊢ hEx i j t * (hEy i j u * (hEx k l r * (hEy k l s * ((-1) ^ (![r, s, 0] 0 + ![r, s, 0] 1 + ![r, s, 0] 2) * √(π / (gA i + gA j + (gA k + gA l))) ^ 3 * (2 * π / ((gA i + gA j) * (gA k + gA l) / (gA i + gA j + (gA k + gA l))) * (hc0 (t + r) * hc0 (u + s) * GG m ((gA i + gA j) * (gA k + gA l) / (gA i + gA j + (gA k + gA l))) (hP i j - hP k l) ((t + r) / 2 + (u + s) / 2))))))) = 0
    unfold pcl at h
    --> h : (gX i + gX j) % 2 + 2 * ((gY i + gY j) % 2) ≠ (gX k + gX l) % 2 + 2 * ((gY k + gY l) % 2)
    rcases (by omega : ¬(gX i + gX j + t) % 2 = 0 ∨ ¬(gX k + gX l + r) % 2 = 0 ∨ (gY i + gY j + u) % 2 = 1 ∨ (gY k + gY l + s) % 2 = 1 ∨ ¬(t+r)%2 = 0 ∨ ¬(u+s)%2 = 0) with h | h | h | h | h | h
    --> h : ¬(gX i + gX j + t) % 2 = 0
    all_goals first | simp [x0 h] | simp [y0 h] | simp [hc_odd h]
lemma J_swap (m f a b c d) : JJ (KV m) f a b c d = JJ (KV m) f b a d c := by
  rw [JJ, ← int_swap]; ic y; /-> y : Config 2  ⊢ KV m ![y 1, y 0] * (ten (f a) (f b) ![y 1, y 0] * ten (f c) (f d) ![y 1, y 0]) = KV m y * (ten (f b) (f a) y * ten (f d) (f c) y) -/ simp [KV, KK, ten, norm_sub_rev (y 0), mul_comm]
lemma ER_eq (h : Ort.Facts) (m) {i j k l} (hi : i < oN) (hj : j < oN) (hk : k < oN) (hl : l < oN) : ER m i j k l = JJ (KV m) gg i j k l := by
  have a {p q} (h : q ≤ p) : ER0 m p q = JJ (KV m) gg (qI p) (qI q) (qJ p) (qJ q) := by
    unfold ER0; split_ifs with c
    --> c : q ≤ p ∧ pcl (qI p) (qJ p) = pcl (qI q) (qJ q)
    --> ⊢ eri m (qI p) (qJ p) (qI q) (qJ q) = JJ (KV m) gg (qI p) (qI q) (qJ p) (qJ q)
    exacts [(eri_eq ..).1.symm, ((eri_eq ..).2 (by tauto)).symm]
  have b (p q) : ER0 m (max p q) (min p q) = JJ (KV m) gg (qI p) (qI q) (qJ p) (qJ q) := by
    rcases le_total p q with h | h
    --> h : p ≤ q
    · rw [J_swap]; /-> ⊢ ER0 m (max p q) (min p q) = JJ (KV m) gg (qI q) (qI p) (qJ q) (qJ p) -/ simp [h, a h]
    --> h : q ≤ p
    · simp [h, a h]
  rw [ER, b]
  --> ⊢ JJ (KV m) gg (qI (qX i k)) (qI (qX j l)) (qJ (qX i k)) (qJ (qX j l)) = JJ (KV m) gg i j k l
  rcases h.2.1 i hi k hk with h1 | h1 <;> rcases h.2.1 j hj l hl with h2 | h2 <;> simp only [h1, h2] <;> (ic y; unfold ten; ring)
end W
end
end

-- Module Many
section
open QM Finset Function
noncomputable section
namespace W
variable {M : ℕ} {F f : ℕ → Space → ℝ} {ψ : Config 4 → ℝ}
def ga (f : ℕ → Space → ℝ) (ψ : Config 4 → ℝ) (a b : ℕ) := ∑ i, rdm₁ ψ i (f a) (f b)
def Ga (f : ℕ → Space → ℝ) (ψ : Config 4 → ℝ) : T4 := fun a b c d => ∑ i, ∑ j ∈ Iio i,
  (rdm₂ ψ i j (ten (f a) (f b)) (ten (f c) (f d)) + rdm₂ ψ j i (ten (f a) (f b)) (ten (f c) (f d)))
def D2 (M : ℕ) (A B : ℕ → ℕ → ℝ) := S2 M fun a b => A a b * B a b
def D4 (M : ℕ) (A B : T4) := S4 M fun a b c d => A a b c d * B a b c d
def vn (y : Space) : ℝ := -(nuclei.map fun n => n.1 / ‖y - n.2‖).sum
def vA (y : Space) : ℝ := 1 / ‖y - !₂[0, 0, 3.952]‖
@[fun_prop] lemma wvn : Weight vn := by unfold vn; simp only [nuclei, List.map, List.sum_cons, List.sum_nil]; /-> ⊢ Weight fun y => -(2 / ‖y - !₂[0, 0, 2.236]‖ + (2 / ‖y - !₂[0, 0, 3.952]‖ + (2 / ‖y - !₂[0, 0, -0.918]‖ + (1 / ‖y - !₂[0, 0, -4.082]‖ + (1 / ‖y - !₂[0, 0, -6.459]‖ + 0))))) -/ fun_prop
@[fun_prop] lemma wvA : Weight vA := by unfold vA; /-> ⊢ Weight fun y => 1 / ‖y - !₂[0, 0, 3.952]‖ -/ fun_prop
def h1 (i : Fin 4) (φ ψ : Config 4 → ℝ) := ∑ k, (∫ x, pd (unitOf i k) φ x * pd (unitOf i k) ψ x) / 2 + ∫ x, vn (x i) * (φ x * ψ x)
def h2 (i j : Fin 4) (φ ψ : Config 4 → ℝ) := ∫ x, 1 / ‖x i - x j‖ * (φ x * ψ x)
lemma form_split {φ} (hφ : Trial φ) (hψ : Trial ψ) : form Sy φ ψ = ∑ i, h1 i φ ψ + ∑ i, ∑ j ∈ Iio i, h2 i j φ ψ + nuclearRepulsion nuclei * ∫ x, φ x * ψ x := by
  have this (x) : Sy.potential x = ∑ i, ((∑ j ∈ Iio i, 1 / ‖x i - x j‖) + vn (x i)) + nuclearRepulsion nuclei := rfl
  rw [form_eq reg.weight hφ hψ]; simp only [this, add_mul, sum_mul]; isplit
  --> ⊢ ∑ i, ∑ k, (∫ (x : Config 4), pd (unitOf i k) φ x * pd (unitOf i k) ψ x) / (2 * Sy.mass i) + (∑ x, ((∑ i < x, ∫ (a : Fin 4 → Space), 1 / ‖a x - a i‖ * (φ a * ψ a)) + ∫ (a : Fin 4 → Space), vn (a x) * (φ a * ψ a)) + nuclearRepulsion nuclei * ∫ (a : Fin 4 → Space), φ a * ψ a) = …
  simp only [h1, h2, sum_add_distrib, molecule, mul_one]; /-> ⊢ ∑ x, ∑ x_1, (∫ (x_2 : Config 4), pd (unitOf x x_1) φ x_2 * pd (unitOf x x_1) ψ x_2) / 2 + (((∑ x, ∑ i < x, …) + ∑ x, …) + …) = ((∑ x, ∑ k, (∫ (x_1 : Config 4), pd (unitOf x k) φ x_1 * pd (unitOf x k) ψ x_1) / 2 + ∑ x, ∫ (x_1 : Config 4), vn (x_1 x) * (φ x_1 * ψ x_1)) + ∑ i, ∑ j < i, ∫ (x : Config 4), 1 / ‖x i - x j‖ * (φ x * ψ x)) + … -/ ring
lemma lifts_h1 {φ} (hφ : Trial φ) (dφ : Differentiable ℝ φ) (hψ : Test ψ) (i) (T : (Space → ℝ) → Space → ℝ)
    (h : ∀ x, T (fun y => ψ (update x i y)) = fun y => φ (update x i y)) : (Slice.one i).Lifts ψ (fun u => form₁ vn (T u) u) (h1 i φ ψ) := by
  have p {φ : Config 4 → ℝ} (d : Differentiable ℝ φ) (x k y) : pd (unit k) (fun y => φ (update x i y)) y = pd (unitOf i k) φ (update x i y) := by
    apply pd_of_line ((d _).comp y (hasFDerivAt_update x y).differentiableAt)
    --> ⊢ HasDerivAt (fun t => (φ ∘ update x i) (y + t • unit k)) (pd (unitOf i k) φ (update x i y)) 0
    refine (pd_line d (update x i y) (unitOf i k)).congr_of_eventuallyEq (.of_forall fun t => ?_)
    --> t : ℝ
    --> ⊢ (fun t => (φ ∘ update x i) (y + t • unit k)) t = (fun t => φ (update x i y + t • unitOf i k)) t
    simp only [comp]; congr 1; funext j; /-> j : Fin 4  ⊢ update x i (y + t • unit k) j = (update x i y + t • unitOf i k) j -/ by_cases h : j = i <;> simp [h, unitOf]
  have := (Slice.one i).fubini (G := fun x => ∑ k, pd (unitOf i k) φ x * pd (unitOf i k) ψ x / 2 + vn (x i) * (φ x * ψ x)) (by fun_prop)
  have e : h1 i φ ψ = ∫ x, (∑ k, pd (unitOf i k) φ x * pd (unitOf i k) ψ x / 2 + vn (x i) * (φ x * ψ x)) := by unfold h1; /-> ⊢ ∑ k, (∫ (x : Config 4), …) / 2 + ∫ (x : Config 4), vn (x i) * (φ x * ψ x) = ∫ (x : Config 4), ∑ k, pd (unitOf i k) φ x * pd (unitOf i k) ψ x / 2 + vn (x i) * (φ x * ψ x) -/ isplit
  rw [e]
  --> ⊢ (Slice.one i).Lifts ψ (fun u => form₁ vn (T u) u) (∫ (x : Config 4), ∑ k, pd (unitOf i k) φ x * pd (unitOf i k) ψ x / 2 + vn (x i) * (φ x * ψ x))
  simpa [Slice.Lifts, form₁, h, p dφ, p (hψ.smooth.differentiable (by simp))] using this
lemma many (hf : ∀ a, Orb (f a)) (hon : ON M f) {X K η Vt W e s} (hη : 0 < η) (hK : Kato M (FX M X f) (2*(1+1/η)) K) (hV : Proj M f Vt)
    (sk : Skew M (FX M X f) f)
    (one : ∀ u, Test u → e * (∫ y, u y ^ 2) + quad M W (ov f u) ≤ form₁ vn u u + s * (∫ y, vA y * u y ^ 2) + 2 * form₁ vn (cmb M (ov f u) (FX M X f)) u)
    (hψ : Test ψ) (n : ∫ x, ψ x ^ 2 = 1) :
    4 * e + nuclearRepulsion nuclei + D2 M W (ga f ψ) - 3 * D2 M K (ga f ψ) + D4 M (AA M X K η Vt (JJ VV f)) (Ga f ψ) / 2 ≤
      Sy.energy ψ + s * mean (fun x => ∑ i, vA (x i)) ψ + 2 * form Sy (XX M (FX M X f) f ψ) ψ := by
  have tf := fun a => (hf a).t
  --> tf : ∀ (a : ℕ), Trial (f a)
  have rf := fun a => (tf a).rapid
  --> rf : ∀ (a : ℕ), Rapid (f a)
  have wf (a) : Weight (f a) := by fun_prop
  have oF (a) : Orb (FX M X f a) := orb_cmb hf _
  have tw := @two M f tf hon X K η Vt hη hK hV
  --> tw : ∀ {u : Config 2 → ℝ}, Test u → B4 M (AA M X K η Vt (JJ VV f)) (o2 f u) (o2 f u) ≤ ((∫ (y : Config 2), VV y * u y ^ 2) + 2 * ∫ (y : Config 2), VV y * ((Xo M (FX M X f) f 0 u y + Xo M (FX M X f) f 1 u y) * u y)) + S2 M fun a b => K a b * (rdm₁ u 0 (f a) (f b) + rdm₁ u 1 (f a) (f b))
  generalize FX M X f = F at *
  --> F : ℕ → Space → ℝ;  hK : Kato M F (2 * (1 + 1 / η)) K;  sk : Skew M F f
  --> one : ∀ (u : Space → ℝ), Test u → … ≤ … + 2 * form₁ vn (cmb M (ov f u) F) u
  --> oF : ∀ (a : ℕ), Orb (F a)
  --> tw : ∀ {u : Config 2 → ℝ}, Test u → … ≤ ((∫ (y : Config 2), VV y * u y ^ 2) + 2 * ∫ (y : Config 2), VV y * ((Xo M F f 0 u y + Xo M F f 1 u y) * u y)) + …
  --> ⊢ … ≤ … + 2 * form Sy (XX M F f ψ) ψ
  generalize AA M X K η Vt (JJ VV f) = A at *
  --> A : T4;  tw : ∀ {u : Config 2 → ℝ}, Test u → B4 M A (o2 f u) (o2 f u) ≤ …
  --> ⊢ … + D4 M A (Ga f ψ) / 2 ≤ …
  have tF := fun a => (oF a).t
  --> tF : ∀ (a : ℕ), Trial (F a)
  have tX := trial_Xo (M := M) tF tf hψ
  --> tX : ∀ (i : Fin (3 + 1)), Trial (Xo M F f i ψ)
  have r := hψ.trial.rapid
  --> r : Rapid ψ
  have sp {V : Config 4 → ℝ} (h : Weight V) : ∫ x, V x * (XX M F f ψ x * ψ x) = ∑ i, ∫ x, V x * (Xo M F f i ψ x * ψ x) := by
    simp only [XX, sum_mul, mul_sum]; /-> ⊢ ∫ (x : Config 4), ∑ i, V x * (Xo M F f i ψ x * ψ x) = ∑ i, ∫ (x : Config 4), V x * (Xo M F f i ψ x * ψ x) -/ exact integral_finsetSum _ fun i _ => by have := tX i; /-> i : Fin (3 + 1);  x✝ : i ∈ univ;  this : Trial (Xo M F f i ψ)  ⊢ Integrable (fun x => V x * (Xo M F f i ψ x * ψ x)) volume -/ fun_prop
  have a1 (i) : h1 i (XX M F f ψ) ψ = h1 i (Xo M F f i ψ) ψ := by
    unfold h1; congr 1
    --> ⊢ ∑ k, (∫ (x : Config 4), pd (unitOf i k) (XX M F f ψ) x * pd (unitOf i k) ψ x) / 2 = ∑ k, (∫ (x : Config 4), pd (unitOf i k) (Xo M F f i ψ) x * pd (unitOf i k) ψ x) / 2
    · refine sum_congr rfl fun k _ => ?_
      --> k : Fin 3;  x✝ : k ∈ univ
      --> ⊢ (∫ (x : Config 4), pd (unitOf i k) (XX M F f ψ) x * pd (unitOf i k) ψ x) / 2 = (∫ (x : Config 4), pd (unitOf i k) (Xo M F f i ψ) x * pd (unitOf i k) ψ x) / 2
      simp only [pd_XX oF tf hψ, sum_mul]
      --> ⊢ (∫ (x : Config 4), ∑ i_1, pd (unitOf i k) (Xo M F f i_1 ψ) x * pd (unitOf i k) ψ x) / 2 = …
      rw [integral_finsetSum _ fun j _ => by have := tX j; fun_prop, Fintype.sum_eq_single i]
      --> ⊢ ∀ (x : Fin 4), x ≠ i → ∫ (a : Config 4), pd (unitOf i k) (Xo M F f x ψ) a * pd (unitOf i k) ψ a = 0
      intro j h; simp only [pd_Xo oF tf hψ, if_neg h.symm]; /-> j : Fin 4;  h : j ≠ i  ⊢ ∫ (a : Config 4), Xo M F f j (pd (unitOf i k) ψ) a * pd (unitOf i k) ψ a = 0 -/ exact Xo_zero' tF tf sk (by fun_prop)
    --> ⊢ ∫ (x : Config 4), vn (x i) * (XX M F f ψ x * ψ x) = ∫ (x : Config 4), vn (x i) * (Xo M F f i ψ x * ψ x)
    · rw [sp (by fun_prop), Fintype.sum_eq_single i]
      --> ⊢ ∀ (x : Fin 4), x ≠ i → ∫ (x_1 : Config 4), vn (x_1 i) * (Xo M F f x ψ x_1 * ψ x_1) = 0
      exact fun j h => Xo_zero tF tf sk hψ (by fun_prop) (by simp [h.symm])
  have b1 (i) : e + D2 M W (fun a b => rdm₁ ψ i (f a) (f b)) ≤ h1 i ψ ψ + s * (∫ x, vA (x i) * ψ x ^ 2) + 2 * h1 i (XX M F f ψ) ψ := by
    have L := ((Slice.one i).lifts_sq r |>.const_mul e).add (.sum (range M) fun a _ => .sum (range M) fun b _ => ((Slice.one i).lifts_overlaps r (wf a) (wf b)).const_mul (W a b))
    --> L : (Slice.one i).Lifts ψ (fun u => (e * ∫ (y : Space), u y ^ 2) + ∑ a ∈ range M, ∑ a_1 ∈ range M, W a a_1 * ((∫ (y : Space), f a y * u y) * ∫ (y : Space), f a_1 y * u y)) ((e * ∫ (x : Config 4), ψ x ^ 2) + ∑ a ∈ range M, ∑ a_1 ∈ range M, W a a_1 * (Slice.one i).rdm ψ (f a) (f a_1))
    have R := ((lifts_h1 hψ.trial (hψ.smooth.differentiable (by simp)) hψ i (fun u => u) fun _ => rfl).add (((Slice.one i).lifts_mean r wvA).const_mul s)).add
      ((lifts_h1 (tX i) (Differentiable.fun_sum fun a _ => diff_hop (oF a).d (tf a) hψ) hψ i (fun u => cmb M (ov f u) F) fun x => by simp only [Xo_upd]).const_mul 2)
    --> R : (Slice.one i).Lifts ψ (fun u => (form₁ vn u u + s * ∫ (y : Space), vA y * u y ^ 2) + 2 * form₁ vn (cmb M (ov f u) F) u) ((h1 i ψ ψ + s * ∫ (x : Config 4), vA ((Slice.one i).get x) * ψ x ^ 2) + 2 * h1 i (Xo M F f i ψ) ψ)
    have := L.le R fun x => le_of_eq_of_le (by congr 1; sc; sc; unfold ov; ring) (one _ ((Slice.one i).test hψ x))
    --> this : (e * ∫ (x : Config 4), ψ x ^ 2) + ∑ a ∈ range M, ∑ a_1 ∈ range M, W a a_1 * (Slice.one i).rdm ψ (f a) (f a_1) ≤ (h1 i ψ ψ + s * ∫ (x : Config 4), vA ((Slice.one i).get x) * ψ x ^ 2) + 2 * h1 i (Xo M F f i ψ) ψ
    simpa [n, a1, D2, S2] using this
  have b2 (i j) (h : i ≠ j) : D4 M A (fun a b c d => rdm₂ ψ i j (ten (f a) (f b)) (ten (f c) (f d))) ≤ h2 i j ψ ψ + 2 * h2 i j (XX M F f ψ) ψ
      + D2 M K (fun a b => rdm₁ ψ i (f a) (f b) + rdm₁ ψ j (f a) (f b)) := by
    have I := Slice.injective_pair h
    --> I : Injective ![i, j]
    let S := Slice.several ![i, j] I
    have put (x y) : S.put x y = update (update x i (y 0)) j (y 1) := by
      funext k; simp only [S, Slice.put, Slice.several, Slice.one]
      --> k : Fin 4
      --> ⊢ (x + (∑ a, ContinuousLinearMap.single ℝ (fun x => Space) (![i, j] a) ∘SL ContinuousLinearMap.proj a) (y - (ContinuousLinearMap.pi fun a => ContinuousLinearMap.proj (![i, j] a)) x)) k = update (update x i (y 0)) j (y 1) k
      by_cases a : k = i <;> by_cases b : k = j <;> first | omega | simp [Fin.sum_univ_two, a, b, h, Ne.symm h]
    have ti := tX i; have tj := tX j
    --> ti : Trial (Xo M F f i ψ);  tj : Trial (Xo M F f j ψ)
    have e : h2 i j (XX M F f ψ) ψ = ∫ x, 1 / ‖x i - x j‖ * ((Xo M F f i ψ x + Xo M F f j ψ x) * ψ x) := by
      rw [h2, sp (by fun_prop), Fintype.sum_eq_add i j h fun k h => Xo_zero tF tf sk hψ (by fun_prop) (by simp [h.1.symm, h.2.symm])]
      --> ⊢ (∫ (x : Config (3 + 1)), 1 / ‖x i - x j‖ * (Xo M F f i ψ x * ψ x)) + ∫ (x : Config (3 + 1)), 1 / ‖x i - x j‖ * (Xo M F f j ψ x * ψ x) = …
      simp only [add_mul, mul_add]; /-> ⊢ … = ∫ (x : Config (3 + 1)), 1 / ‖x i - x j‖ * (Xo M F f i ψ x * ψ x) + 1 / ‖x i - x j‖ * (Xo M F f j ψ x * ψ x) -/ isplit
    have C : S.Lifts ψ (fun u => ∫ y, VV y * ((Xo M F f 0 u y + Xo M F f 1 u y) * u y)) (h2 i j (XX M F f ψ) ψ) := by
      have := S.fubini (G := fun x => 1 / ‖x i - x j‖ * ((Xo M F f i ψ x + Xo M F f j ψ x) * ψ x)) (by fun_prop)
      --> this : Integrable (fun x => ∫ (y : Config (Nat.succ 0).succ), 1 / ‖S.put x y i - S.put x y j‖ * ((Xo M F f i ψ (S.put x y) + Xo M F f j ψ (S.put x y)) * ψ (S.put x y))) S.rest ∧ ∫ (x : Config 4), ∫ (y : Config (Nat.succ 0).succ), 1 / ‖S.put x y i - S.put x y j‖ * ((Xo M F f i ψ (S.put x y) + Xo M F f j ψ (S.put x y)) * ψ (S.put x y)) ∂S.rest = ∫ (x : Config 4), 1 / ‖x i - x j‖ * ((Xo M F f i ψ x + Xo M F f j ψ x) * ψ x)
      rw [e]
      --> ⊢ S.Lifts ψ … (∫ (x : Config (3 + 1)), 1 / ‖x i - x j‖ * ((Xo M F f i ψ x + Xo M F f j ψ x) * ψ x))
      simpa [Slice.Lifts, put, Xo, hop, VV, h, update_comm h.symm] using this
    have L := Slice.Lifts.sum (range M) fun a _ => .sum (range M) fun b _ => .sum (range M) fun c _ => .sum (range M) fun d _ =>
      (S.lifts_overlaps r (f := ten (f a) (f b)) (g := ten (f c) (f d)) (by fun_prop) (by fun_prop)).const_mul (A a b c d)
    --> L : S.Lifts ψ (fun u => ∑ a ∈ range M, ∑ a_1 ∈ range M, ∑ a_2 ∈ range M, ∑ a_3 ∈ range M, A a a_1 a_2 a_3 * ((∫ (y : Config (Nat.succ 0).succ), ten (f a) (f a_1) y * u y) * ∫ (y : Config (Nat.succ 0).succ), ten (f a_2) (f a_3) y * u y)) (∑ a ∈ range M, ∑ a_1 ∈ range M, ∑ a_2 ∈ range M, ∑ a_3 ∈ range M, A a a_1 a_2 a_3 * S.rdm ψ (ten (f a) (f a_1)) (ten (f a_2) (f a_3)))
    have R := ((S.lifts_mean r wVV).add (C.const_mul 2)).add (.sum (range M) fun a _ => .sum (range M) fun b _ =>
      ((lifts_rdm₁ r I 0 (wf a) (wf b)).add (lifts_rdm₁ r I 1 (wf a) (wf b))).const_mul (K a b))
    have := L.le R fun x => tw (S.test hψ x)
    --> this : ∑ a ∈ range M, ∑ a_1 ∈ range M, ∑ a_2 ∈ range M, ∑ a_3 ∈ range M, A a a_1 a_2 a_3 * S.rdm ψ (ten (f a) (f a_1)) (ten (f a_2) (f a_3)) ≤ (∫ (x : Config 4), VV (S.get x) * ψ x ^ 2) + 2 * h2 i j (XX M F f ψ) ψ + ∑ a ∈ range M, ∑ a_1 ∈ range M, K a a_1 * (rdm₁ ψ (![i, j] 0) (f a) (f a_1) + rdm₁ ψ (![i, j] 1) (f a) (f a_1))
    simp only [S, Slice.pair_rdm, sq] at this
    --> this : ∑ x ∈ range M, ∑ x_1 ∈ range M, ∑ x_2 ∈ range M, ∑ x_3 ∈ range M, A x x_1 x_2 x_3 * rdm₂ ψ i j (ten (f x) (f x_1)) (ten (f x_2) (f x_3)) ≤ (∫ (x : Config 4), VV ((Slice.several ![i, j] I).get x) * (ψ x * ψ x)) + 2 * h2 i j (XX M F f ψ) ψ + …
    exact this
  have sy (i j φ) : h2 i j φ ψ = h2 j i φ ψ := by unfold h2; ic x; /-> x : Config 4  ⊢ 1 / ‖x i - x j‖ * (φ x * ψ x) = 1 / ‖x j - x i‖ * (φ x * ψ x) -/ rw [norm_sub_rev]
  have B1 := sum_le_sum (s := univ) fun i _ => b1 i
  --> B1 : ∑ i, (e + D2 M W fun a b => rdm₁ ψ i (f a) (f b)) ≤ ∑ i, ((h1 i ψ ψ + s * ∫ (x : Config 4), vA (x i) * ψ x ^ 2) + 2 * h1 i (XX M F f ψ) ψ)
  have B2 := sum_le_sum (s := univ) fun i _ => sum_le_sum (s := Iio i) fun j hj =>
    add_le_add (b2 i j (mem_Iio.1 hj).ne') ((b2 j i (mem_Iio.1 hj).ne).trans_eq (congrArg (· + _) (by rw [sy j, sy j] : h2 j i ψ ψ + 2 * h2 j i (XX M F f ψ) ψ = h2 i j ψ ψ + 2 * h2 i j (XX M F f ψ) ψ)))
  --> B2 : ∑ i, ∑ i_1 < i, ((D4 M A fun a b c d => rdm₂ ψ i i_1 (ten (f a) (f b)) (ten (f c) (f d))) + D4 M A fun a b c d => rdm₂ ψ i_1 i (ten (f a) (f b)) (ten (f c) (f d))) ≤ ∑ i, ∑ i_1 < i, ((h2 i i_1 ψ ψ + 2 * h2 i i_1 (XX M F f ψ) ψ + D2 M K fun a b => rdm₁ ψ i (f a) (f b) + rdm₁ ψ i_1 (f a) (f b)) + (h2 i i_1 ψ ψ + 2 * h2 i i_1 (XX M F f ψ) ψ + D2 M K fun a b => rdm₁ ψ i_1 (f a) (f b) + rdm₁ ψ i (f a) (f b)))
  have pr (G : Fin 4 → Fin 4 → ℝ) : ∑ i, ∑ j ∈ Iio i, G i j = G 1 0 + (G 2 0 + G 2 1) + (G 3 0 + G 3 1 + G 3 2) := by
    simp only [← filter_gt_eq_Iio, sum_filter, Fin.sum_univ_four]; simp
  have me : mean (fun x => ∑ i, vA (x i)) ψ = ∑ i, ∫ x, vA (x i) * ψ x ^ 2 := by simp only [mean, sum_mul]; /-> ⊢ ∫ (x : Fin 4 → Space), ∑ i, vA (x i) * ψ x ^ 2 = ∑ i, ∫ (x : Config 4), vA (x i) * ψ x ^ 2 -/ isplit
  rw [← form_self, form_split hψ.trial hψ.trial, form_split (trial_XX tF tf hψ) hψ.trial, XX_zero tF tf sk hψ, me]
  --> ⊢ … ≤ ((∑ i, h1 i ψ ψ + ∑ i, ∑ j < i, h2 i j ψ ψ + nuclearRepulsion nuclei * ∫ (x : Config 4), ψ x * ψ x) + s * ∑ i, ∫ (x : Config 4), vA (x i) * ψ x ^ 2) + 2 * (∑ i, h1 i (XX M F f ψ) ψ + ∑ i, ∑ j < i, h2 i j (XX M F f ψ) ψ + nuclearRepulsion nuclei * 0)
  simp only [← sq, n, D2, D4, Ga, ga, pr] at B1 B2 ⊢
  --> B1 : ∑ i, (e + S2 M fun a b => W a b * rdm₁ ψ i (f a) (f b)) ≤ …  ⊢ (long)
  simp only [Fin.sum_univ_four, mul_add, S2_add, S4_add] at B1 B2 ⊢
  linarith
def P4 (M : ℕ) (Y : T4) := ∀ v : ℕ → ℕ → Fock, 0 ≤ D4 M Y fun a b c d => inner ℝ (v a b) (v c d)
lemma P4_of {Y : T4} (h : Numerics.psd (M*M) fun p q => Y (p/M) (p%M) (q/M) (q%M)) : P4 M Y := fun v => by
  --> ⊢ 0 ≤ D4 M Y fun a b c d => inner ℝ (v a b) (v c d)
  have := Fock.sum_inner_nonneg h fun p => v (p/M) (p%M)
  --> this : 0 ≤ ∑ i ∈ range (M * M), ∑ j ∈ range (M * M), Y (i / M) (i % M) (j / M) (j % M) * inner ℝ (v (i / M) (i % M)) (v (j / M) (j % M))
  have e (A) : S2 M A = _ := (sum_range_div_mod M M A).symm
  --> e : ∀ (A : ℕ → ℕ → ℝ), S2 M A = ∑ p ∈ range (M * M), A (p / M) (p % M)
  simp only [D4, S4, e]; /-> ⊢ 0 ≤ ∑ p ∈ range (M * M), ∑ p_1 ∈ range (M * M), Y (p / M) (p % M) (p_1 / M) (p_1 % M) * inner ℝ (v (p / M) (p % M)) (v (p_1 / M) (p_1 % M)) -/ exact this
open Fock in
lemma sos (hf : ∀ a, Rapid (f a)) (hon : ON M f) (hψ : Rapid ψ) (hP : Pauli 2 ψ) (n : ∫ x, ψ x ^ 2 = 1) {G T Q A : T4} {W κ : ℕ → ℕ → ℝ}
    (hG : P4 M G) (hT : P4 M T) (hQ : P4 M Q)
    (hD : P4 M fun a b c d => (A a b c d + A b a d c) / 4 - G a c d b + T a d c b + T b c d a + T a c d b - Q c d a b)
    (h1 : Numerics.psd M fun a b => W a b - ∑ q ∈ range M, (G a q b q + 3 * T a q b q - 2 * Q q a q b - 2 * Q a q b q + Q q a b q + Q a q q b)
      + S2 M fun c d => (G a b c d + G c d a b) * κ c d) :
    0 ≤ B4 M G κ κ + S2 M (fun a b => 4 * Q a b a b - 2 * Q a b b a) + D2 M W (ga f ψ) + D4 M A (Ga f ψ) / 2 := by
  obtain ⟨Ψ, eΨ⟩ : ∃ Ψ, Ψ = embed 2 ψ := ⟨_, rfl⟩
  have n1 : inner ℝ Ψ Ψ = 1 := by rw [eΨ, inner_embed hP hψ hψ]; /-> ⊢ ∫ (x : Config 4), ψ x * ψ x = 1 -/ simpa [sq] using n
  have g1 (a b) : ga f ψ a b = ∑ s ∈ range 2, inner ℝ (destroy s (f a) Ψ) (destroy s (f b) Ψ) := by
    simp only [eΨ, inner_destroy₁ _ hP hψ (hf _) (hf _)]; /-> ⊢ ga f ψ a b = ∑ x ∈ range 2, spinRdm₁ 2 ψ x (f a) (f b) -/ exact sum_by_spin 2 _
  have g2 (a b c d) : Ga f ψ a b c d = ∑ s ∈ range 2, ∑ t ∈ range 2, inner ℝ (destroy t (f b) (destroy s (f a) Ψ)) (destroy t (f d) (destroy s (f c) Ψ)) := by
    simp only [eΨ, inner_destroy₂ _ _ hP hψ (hf _) (hf _) (hf _) (hf _)]; /-> ⊢ Ga f ψ a b c d = ∑ x ∈ range 2, ∑ x_1 ∈ range 2, spinRdm₂ 2 ψ x x_1 (f a) (f b) (f c) (f d) -/ exact sum_pairs_by_spin 2 fun i j => rdm₂ ψ i j (ten (f a) (f b)) (ten (f c) (f d))
  generalize ga f ψ = γ at *
  --> γ : ℕ → ℕ → ℝ
  --> g1 : ∀ (a b : ℕ), γ a b = ∑ s ∈ range 2, inner ℝ ((destroy s (f a)) Ψ) ((destroy s (f b)) Ψ)
  --> ⊢ 0 ≤ (B4 M G κ κ + S2 M fun a b => 4 * Q a b a b - 2 * Q a b b a) + D2 M W γ + D4 M A (Ga f ψ) / 2
  generalize Ga f ψ = Γ at *
  --> Γ : T4;  g2 : ∀ (a b c d : ℕ), Γ a b c d = …
  --> ⊢ 0 ≤ (B4 M G κ κ + S2 M fun a b => 4 * Q a b a b - 2 * Q a b b a) + D2 M W γ + D4 M A Γ / 2
  have ic' (s g u w) : inner ℝ u (create s g w) = inner ℝ (destroy s g u) w := by rw [real_inner_comm, inner_create, real_inner_comm]
  have dc (s t a b u) (ha : a < M) (hb : b < M) : destroy s (f a) (create t (f b) u) = (dl s t * dl a b) • u - create t (f b) (destroy s (f a) u) := by
    rw [destroy_create _ _ _ (hf a) (hf b), hon a ha b hb]; /-> ⊢ (if s = t then dl a b else 0) • u - … = (dl s t * dl a b) • u - (create t (f b)) ((destroy s (f a)) u) -/ simp [dl.eq_1 s]
  have gs (a b) : γ a b = γ b a := by simp only [g1]; sc; /-> x✝ : x✝¹ ∈ range 2  ⊢ inner ℝ ((destroy x✝¹ (f a)) Ψ) ((destroy x✝¹ (f b)) Ψ) = inner ℝ ((destroy x✝¹ (f b)) Ψ) ((destroy x✝¹ (f a)) Ψ) -/ exact real_inner_comm _ _
  have Gs (a b c d) : Γ a b c d = Γ b a d c := by
    simp only [g2]; rw [sum_comm]; sc; sc; /-> x✝² : x✝³ ∈ range 2;  x✝ : x✝¹ ∈ range 2  ⊢ inner ℝ ((destroy x✝³ (f b)) ((destroy x✝¹ (f a)) Ψ)) ((destroy x✝³ (f d)) ((destroy x✝¹ (f c)) Ψ)) = inner ℝ ((destroy x✝¹ (f a)) ((destroy x✝³ (f b)) Ψ)) ((destroy x✝¹ (f c)) ((destroy x✝³ (f d)) Ψ)) -/ rw [destroy_destroy (f := f b), destroy_destroy (f := f d), inner_neg_neg]
  have g3 (a b c d) : Γ a b c d = -∑ s ∈ range 2, ∑ t ∈ range 2, inner ℝ (destroy t (f b) (destroy s (f a) Ψ)) (destroy s (f c) (destroy t (f d) Ψ)) := by
    simp only [g2, ← sum_neg_distrib]; sc; sc; /-> x✝² : x✝³ ∈ range 2;  x✝ : x✝¹ ∈ range 2  ⊢ inner ℝ ((destroy x✝¹ (f b)) ((destroy x✝³ (f a)) Ψ)) ((destroy x✝¹ (f d)) ((destroy x✝³ (f c)) Ψ)) = -inner ℝ ((destroy x✝¹ (f b)) ((destroy x✝³ (f a)) Ψ)) ((destroy x✝³ (f c)) ((destroy x✝¹ (f d)) Ψ)) -/ rw [destroy_destroy (f := f d), inner_neg_right]
  have d0 : dl 0 0 = 1 ∧ dl 1 1 = 1 ∧ dl 0 1 = 0 ∧ dl 1 0 = 0 := by simp [dl]
  have ps {Y} (h : P4 M Y) (v : ℕ → ℕ → ℕ → ℕ → Fock) : 0 ≤ D4 M Y fun a b c d => ∑ s ∈ range 2, ∑ t ∈ range 2, inner ℝ (v s t a b) (v s t c d) := by
    have := fun s t => h (v s t)
    --> this : ∀ (s t : ℕ), 0 ≤ D4 M Y fun a b c d => inner ℝ (v s t a b) (v s t c d)
    simp only [D4, sum_range_succ, sum_range_zero, zero_add, mul_add, S4_add] at this ⊢
    --> this : ∀ (s t : ℕ), 0 ≤ S4 M fun a b c d => Y a b c d * inner ℝ (v s t a b) (v s t c d)
    --> ⊢ 0 ≤ ((S4 M fun a b c d => Y a b c d * inner ℝ (v 0 0 a b) (v 0 0 c d)) + S4 M fun a b c d => Y a b c d * inner ℝ (v 0 1 a b) (v 0 1 c d)) + ((S4 M fun a b c d => Y a b c d * inner ℝ (v 1 0 a b) (v 1 0 c d)) + S4 M fun a b c d => Y a b c d * inner ℝ (v 1 1 a b) (v 1 1 c d))
    linarith [this 0 0, this 0 1, this 1 0, this 1 1]
  let E (s t a b) := create t (f b) (destroy s (f a) Ψ)
  have iG : 0 ≤ S4 M fun a b c d => dl b d * (G a b c d * γ a c) + G a b c d * Γ a d b c - G a b c d * κ c d * γ a b - G a b c d * κ a b * γ c d + G a b c d * (κ a b * κ c d) := by
    refine (hG fun a b => E 0 0 a b + E 1 1 a b - κ a b • Ψ).trans_eq (S4_congr fun a ha b hb c hc d hd => ?_)
    --> a : ℕ;  ha : a < M;  b : ℕ;  hb : b < M;  c : ℕ;  hc : c < M;  d : ℕ;  hd : d < M
    --> ⊢ G a b c d * (fun a b c d => inner ℝ (E 0 0 a b + E 1 1 a b - κ a b • Ψ) (E 0 0 c d + E 1 1 c d - κ c d • Ψ)) a b c d = …
    rw [gs c d]
    --> ⊢ … = … - G a b c d * κ a b * γ d c + G a b c d * (κ a b * κ c d)
    simp only [E, inner_add_left, inner_sub_left, real_inner_smul_left, inner_create, map_add, map_sub, map_smul, dc _ _ _ _ _ hb hd]
    simp only [inner_add_right, inner_sub_right, real_inner_smul_right, ic', n1, g1, g3, sum_range_succ, sum_range_zero, d0]; ring
  have iT : 0 ≤ S4 M fun a b c d => dl b d * (3 * T a b c d * γ a c) - T a b c d * Γ a d c b - T a b c d * Γ d a b c - T a b c d * Γ a d b c := by
    have a := hT (E 0 1); have b := hT (E 1 0)
    --> a : 0 ≤ D4 M T fun a b c d => inner ℝ (E 0 1 a b) (E 0 1 c d)
    --> b : 0 ≤ D4 M T fun a b c d => inner ℝ (E 1 0 a b) (E 1 0 c d)
    refine (add_nonneg (add_nonneg (add_nonneg a a) (add_nonneg b b)) (hT fun a b => E 0 0 a b - E 1 1 a b)).trans_eq ?_
    --> ⊢ (((D4 M T fun a b c d => inner ℝ (E 0 1 a b) (E 0 1 c d)) + D4 M T fun a b c d => inner ℝ (E 0 1 a b) (E 0 1 c d)) + ((D4 M T fun a b c d => inner ℝ (E 1 0 a b) (E 1 0 c d)) + D4 M T fun a b c d => inner ℝ (E 1 0 a b) (E 1 0 c d)) + D4 M T fun a b c d => inner ℝ (E 0 0 a b - E 1 1 a b) (E 0 0 c d - E 1 1 c d)) = …
    simp only [D4, ← S4_add]; refine S4_congr fun a ha b hb c hc d hd => ?_
    --> a : ℕ;  ha : a < M;  b : ℕ;  hb : b < M;  c : ℕ;  hc : c < M;  d : ℕ;  hd : d < M
    --> ⊢ T a b c d * inner ℝ (E 0 1 a b) (E 0 1 c d) + T a b c d * inner ℝ (E 0 1 a b) (E 0 1 c d) + (T a b c d * inner ℝ (E 1 0 a b) (E 1 0 c d) + T a b c d * inner ℝ (E 1 0 a b) (E 1 0 c d)) + T a b c d * … = …
    rw [Gs d a, g3 a d b c]
    --> ⊢ … = … - T a b c d * Γ a d c b - T a b c d * -∑ s ∈ range 2, ∑ t ∈ range 2, inner ℝ ((destroy t (f d)) ((destroy s (f a)) Ψ)) ((destroy s (f b)) ((destroy t (f c)) Ψ))
    simp only [E, inner_sub_left, inner_create, map_sub, dc _ _ _ _ _ hb hd]
    simp only [inner_sub_right, real_inner_smul_right, ic', g1, g2, sum_range_succ, sum_range_zero, d0]; ring
  have iQ : 0 ≤ S4 M fun a b c d => dl b d * (dl a c * (4 * Q a b c d)) - dl b c * (dl a d * (2 * Q a b c d)) - dl a c * (2 * Q a b c d * γ b d) - dl b d * (2 * Q a b c d * γ a c)
      + dl a d * (Q a b c d * γ b c) + dl b c * (Q a b c d * γ a d) + Q a b c d * Γ c d a b := by
    refine (ps hQ fun s t a b => create s (f a) (create t (f b) Ψ)).trans_eq (S4_congr fun a ha b hb c hc d hd => ?_)
    --> a : ℕ;  ha : a < M;  b : ℕ;  hb : b < M;  c : ℕ;  hc : c < M;  d : ℕ;  hd : d < M
    --> ⊢ Q a b c d * (fun a b c d => ∑ s ∈ range 2, ∑ t ∈ range 2, inner ℝ ((create s (f a)) ((create t (f b)) Ψ)) ((create s (f c)) ((create t (f d)) Ψ))) a b c d = …
    rw [gs b d, gs a c, gs b c, gs a d]
    --> ⊢ … = … - dl a c * (2 * Q a b c d * γ d b) - dl b d * (2 * Q a b c d * γ c a) + dl a d * (Q a b c d * γ c b) + dl b c * (Q a b c d * γ d a) + Q a b c d * Γ c d a b
    simp only [inner_create]
    --> ⊢ Q a b c d * ∑ x ∈ range 2, ∑ x_1 ∈ range 2, inner ℝ Ψ ((destroy x_1 (f b)) ((destroy x (f a)) ((create x (f c)) ((create x_1 (f d)) Ψ)))) = …
    simp only [map_sub, map_smul, dc, ha, hb, hc, hd]
    simp only [inner_sub_right, real_inner_smul_right, ic', n1, g1, g2, sum_range_succ, sum_range_zero, d0]; ring
  have iD := ps hD fun s t a b => destroy t (f b) (destroy s (f a) Ψ)
  --> iD : 0 ≤ D4 M (fun a b c d => (A a b c d + A b a d c) / 4 - G a c d b + T a d c b + T b c d a + T a c d b - Q c d a b) fun a b c d => ∑ s ∈ range 2, ∑ t ∈ range 2, inner ℝ ((destroy t (f b)) ((destroy s (f a)) Ψ)) ((destroy t (f d)) ((destroy s (f c)) Ψ))
  simp only [← g2] at iD
  --> iD : 0 ≤ D4 M … fun a b c d => Γ a b c d
  have i1 : ∀ W, Numerics.psd M W → 0 ≤ D2 M W γ := fun W h => by
    --> h1 : Numerics.psd M fun a b => W✝ a b - … + …;  h : Numerics.psd M W  ⊢ 0 ≤ D2 M W γ
    simp only [D2, g1, sum_range_succ, sum_range_zero, zero_add, mul_add, S2_add]
    --> ⊢ 0 ≤ (S2 M fun a b => W a b * inner ℝ ((destroy 0 (f a)) Ψ) ((destroy 0 (f b)) Ψ)) + S2 M fun a b => W a b * inner ℝ ((destroy 1 (f a)) Ψ) ((destroy 1 (f b)) Ψ)
    exact add_nonneg (sum_inner_nonneg h _) (sum_inner_nonneg h _)
  have i1 := i1 _ h1
  --> i1 : 0 ≤ D2 M (fun a b => W a b - ∑ q ∈ range M, (G a q b q + 3 * T a q b q - 2 * Q q a q b - 2 * Q a q b q + Q q a b q + Q a q q b) + S2 M fun c d => (G a b c d + G c d a b) * κ c d) γ
  have e1 (Y : T4) : S4 M (fun a b c d => Y a b c d * Γ a d b c) = S4 M fun a b c d => Y a c d b * Γ a b c d := by rw [s34, s23]
  have e2 : S4 M (fun a b c d => T a b c d * Γ a d c b) = S4 M fun a b c d => T a d c b * Γ a b c d := by rw [s34, s23, s34]
  have e3 : S4 M (fun a b c d => T a b c d * Γ d a b c) = S4 M fun a b c d => T b c d a * Γ a b c d := by rw [s34, s23, s12]
  have e4 := S4_comm (M := M) fun a b c d => Q a b c d * Γ c d a b
  --> e4 : (S4 M fun a b c d => Q a b c d * Γ c d a b) = S4 M fun a b c d => Q c d a b * Γ a b c d
  have e5 := S4_comm (M := M) fun a b c d => G a b c d * κ a b * γ c d
  --> e5 : (S4 M fun a b c d => G a b c d * κ a b * γ c d) = S4 M fun a b c d => G c d a b * κ c d * γ a b
  have e6 : S4 M (fun a b c d => A b a d c * Γ a b c d) = S4 M fun a b c d => A a b c d * Γ a b c d := by
    rw [s12, s34]; /-> ⊢ (S4 M fun a b c d => A a b c d * Γ b a d c) = S4 M fun a b c d => A a b c d * Γ a b c d -/ exact S4_congr fun a _ b _ c _ d _ => by rw [Gs]
  have e7 (Y : ℕ → ℕ → ℕ → ℝ) : S2 M (fun a c => ∑ b ∈ range M, dl a c * Y a b c) = S2 M fun a b => Y a b a := by
    simp only [← mul_sum]; /-> ⊢ (S2 M fun a c => dl a c * ∑ i ∈ range M, Y a i c) = S2 M fun a b => Y a b a -/ exact sum_congr rfl fun a ha => sum_dl (mem_range.1 ha) _
  simp only [S4_add, S4_sub, d24, d13, d14, d23, e7, e1, e2, e3, e4, e5] at iG iT iQ
  --> iG : 0 ≤ ((((S2 M fun a c => ∑ b ∈ range M, G a b c b * γ a c) + S4 M fun a b c d => G a c d b * Γ a b c d) - S4 M fun a b c d => G a b c d * κ c d * γ a b) - S4 M fun a b c d => G c d a b * κ c d * γ a b) + S4 M fun a b c d => G a b c d * (κ a b * κ c d)
  --> iT : 0 ≤ (((S2 M fun a c => ∑ b ∈ range M, 3 * T a b c b * γ a c) - S4 M fun a b c d => T a d c b * Γ a b c d) - S4 M fun a b c d => T b c d a * Γ a b c d) - S4 M fun a b c d => T a c d b * Γ a b c d
  --> iQ : 0 ≤ ((((((S2 M fun a b => 4 * Q a b a b) - S2 M fun a b => 2 * Q a b b a) - S2 M fun b d => ∑ a ∈ range M, 2 * Q a b a d * γ b d) - S2 M fun a c => ∑ b ∈ range M, 2 * Q a b c b * γ a c) + S2 M fun b c => ∑ a ∈ range M, Q a b c a * γ b c) + S2 M fun a d => ∑ b ∈ range M, Q a b b d * γ a d) + S4 M fun a b c d => Q c d a b * Γ a b c d
  simp only [D4, div_eq_inv_mul, mul_assoc (4⁻¹ : ℝ), add_mul, sub_mul, S4_add, S4_sub, S4_mul, e6] at iD
  --> iD : 0 ≤ ((((4⁻¹ * ((S4 M fun a b c d => A a b c d * Γ a b c d) + S4 M fun a b c d => A a b c d * Γ a b c d) - S4 M fun a b c d => G a c d b * Γ a b c d) + S4 M fun a b c d => T a d c b * Γ a b c d) + S4 M fun a b c d => T b c d a * Γ a b c d) + S4 M fun a b c d => T a c d b * Γ a b c d) - S4 M fun a b c d => Q c d a b * Γ a b c d
  simp only [D2, D4, B4, S4, S2, add_mul, sub_mul, sum_mul, sum_add_distrib, sum_sub_distrib] at iG iT iQ iD i1 ⊢
  --> iT : 0 ≤ ∑ x ∈ range M, ∑ x_1 ∈ range M, ∑ b ∈ range M, 3 * T x b x_1 b * γ x x_1 - ∑ x ∈ range M, ∑ b ∈ range M, ∑ x_1 ∈ range M, ∑ x_2 ∈ range M, T x x_2 x_1 b * Γ x b x_1 x_2 - ∑ x ∈ range M, ∑ b ∈ range M, ∑ x_1 ∈ range M, ∑ x_2 ∈ range M, T b x_1 x_2 x * Γ x b x_1 x_2 - ∑ x ∈ range M, ∑ b ∈ range M, ∑ x_1 ∈ range M, ∑ x_2 ∈ range M, T x x_1 x_2 b * Γ x b x_1 x_2
  --> ⊢ 0 ≤ ∑ x ∈ range M, ∑ b ∈ range M, ∑ x_1 ∈ range M, ∑ x_2 ∈ range M, G x b x_1 x_2 * (κ x b * κ x_1 x_2) + (∑ x ∈ range M, ∑ x_1 ∈ range M, 4 * Q x x_1 x x_1 - ∑ x ∈ range M, ∑ x_1 ∈ range M, 2 * Q x x_1 x_1 x) + ∑ x ∈ range M, ∑ x_1 ∈ range M, W x x_1 * γ x x_1 + (∑ x ∈ range M, ∑ b ∈ range M, ∑ x_1 ∈ range M, ∑ x_2 ∈ range M, A x b x_1 x_2 * Γ x b x_1 x_2) / 2
  linarith
end W
end
end

-- Module One
def One.Facts : Prop :=
  (∀ «t» : ℕ, «t» < (2 : ℕ) → (((0 : ℝ) < ((8 : ℝ) - (Numerics.«bP» «t» (0 : ℕ)))) ∧ (((0 : ℝ) < (Numerics.«bTau» «t»)) ∧ (((0 : ℝ) < (Numerics.«bT2» «t»)) ∧ (((0 : ℝ) < (Numerics.«bP» «t» (2 : ℕ))) ∧ ((∀ «a» : ℕ, «a» < (5 : ℕ) → ((0 : ℝ) < (Numerics.«bZ» «t» «a»))) ∧ … (the rest restates the numerics in Lean)
section
open QM Finset Numerics
noncomputable section
namespace W
def BB (t v : ℕ) := cmb (bLen v) (bC t v) fun j => gg (bIx v j)
def ZS (t v s : ℕ) := cmb (bLen v) (bC t v) fun j => DD s (bIx v j)
def ZZ (t v : ℕ) := cmb 7 (bO t v) (ZS t v)
@[fun_prop] lemma tBB (t v) : Trial (BB t v) := trial_cmb (fun _ => trial_gg _) _
lemma tZS (t v s) : Trial (ZS t v s) := trial_cmb (fun _ => trial_DD _ _) _
@[fun_prop] lemma tZZ (t v) : Trial (ZZ t v) := trial_cmb (tZS t v) _
lemma int_ZZ (t v) {u} (hu : Rapid u) : ∫ x, ZZ t v x * u x = ∑ s ∈ range 7, bO t v s * ∑ j ∈ range (bLen v), bC t v j * ∫ x, DD s (bIx v j) x * u x := by
  rw [ZZ, int_cmb (tZS t v) hu]; sc; rw [ov, ZS, int_cmb (fun _ => trial_DD _ _) hu]; /-> x✝ : x✝¹ ∈ range 7  ⊢ bO t v x✝¹ * ∑ a ∈ range (bLen v), bC t v a * ov (fun x => DD x✝¹ (bIx v x)) u a = bO t v x✝¹ * ∑ j ∈ range (bLen v), bC t v j * ∫ (x : Space), DD x✝¹ (bIx v j) x * u x -/ rfl
lemma bA_eq (i r t v) : bA i r t v = ∫ x, ZZ t v x * DD r i x := by
  rw [int_ZZ _ _ (trial_DD _ _).rapid, bA]; sc; /-> x✝ : x✝¹ ∈ range 7  ⊢ (if bO t v x✝¹ = 0 then 0 else bO t v x✝¹ * ∑ j ∈ range (bLen v), bC t v j * gG (bIx v j) i x✝¹ r) = bO t v x✝¹ * ∑ j ∈ range (bLen v), bC t v j * ∫ (x : Space), DD x✝¹ (bIx v j) x * DD r i x -/ split_ifs with h <;> simp [gG_eq, h]
lemma bGI_eq (t v w) : bGI t v w = ∫ x, ZZ t v x * BB t w x := by
  rw [BB, int_cmb' (fun _ => trial_gg _) (tZZ _ _).rapid]; /-> ⊢ bGI t v w = ∑ a ∈ range (bLen w), bC t w a * ∫ (y : Space), ZZ t v y * gg (bIx w a) y -/ simp only [bGI, bA_eq, DD0]
lemma bGZ_eq (t v w) : bGZ t v w = ∫ x, ZZ t v x * ZZ t w x := by
  simp only [bGZ, bA_eq, mul_comm (ZZ t v _)]; /-> ⊢ ∑ x ∈ range 7, bO t w x * ∑ x_1 ∈ range (bLen w), bC t w x_1 * ∫ (x_2 : Space), DD x (bIx w x_1) x_2 * ZZ t v x_2 = ∫ (x : Space), ZZ t w x * ZZ t v x -/ rw [int_ZZ _ _ (tZZ _ _).rapid]
def Vw (w : ℕ → ℝ) (x : Space) := -∑ a ∈ range 5, w a * Vg a x
@[fun_prop] lemma wVw (w) : Weight (Vw w) := by unfold Vw; /-> ⊢ Weight fun x => -∑ a ∈ range 5, w a * Vg a x -/ fun_prop
lemma iVw (w) {u} (hu : Rapid u) : ∫ x, Vw w x * u x = -∑ a ∈ range 5, w a * ∫ x, Vg a x * u x := by
  simp only [Vw, neg_mul, sum_mul, mul_assoc]; /-> ⊢ ∫ (x : Space), -∑ x_1 ∈ range 5, w x_1 * (Vg x_1 x * u x) = -∑ a ∈ range 5, w a * ∫ (x : Space), Vg a x * u x -/ isplit
def QQ (v : Space → ℝ) (e : ℝ) (f g : Space → ℝ) := form₁ v f g - e * ∫ x, f x * g x
lemma QQ_form {v} (hv : Weight v) (e) : IsForm Trial (QQ v e) := (isL2Form_form₁ hv).shift e
lemma QQ_cmb {v u} {f : ℕ → Space → ℝ} (hv : Weight v) (hf : ∀ a, Trial (f a)) (hu : Trial u) (e n c) : QQ v e (cmb n c f) u = ∑ a ∈ range n, c a * QQ v e (f a) u := by
  rw [QQ, int_cmb hf hu.rapid]; unfold cmb; rw [form₁_sum hv _ _ (fun a _ => hf a) hu, mul_sum, ← sum_sub_distrib]; sc; unfold QQ ov; /-> x✝ : x✝¹ ∈ range n  ⊢ c x✝¹ * form₁ v (f x✝¹) u - e * (c x✝¹ * ∫ (y : Space), f x✝¹ y * u y) = c x✝¹ * (form₁ v (f x✝¹) u - e * ∫ (x : Space), f x✝¹ x * u x) -/ ring
lemma QQ_sq {v u y} (hv : Weight v) (hu : Trial u) (hy : Trial y) (e t) : QQ v e (t • y + u) (t • y + u) = QQ v e u u + 2 * t * QQ v e y u + t^2 * QQ v e y y := by
  have F := QQ_form hv e; have c := F.closed t y u hy hu
  --> F : IsForm Trial (QQ v e);  c : Trial (t • y + u)
  rw [F.linear _ c _ _ _ hy hu, F.symm _ _ c hy, F.symm _ _ c hu, F.linear _ hy _ _ _ hy hu, F.linear _ hu _ _ _ hy hu, F.symm _ _ hu hy]; /-> ⊢ t * (t * QQ v e y y + QQ v e y u) + (t * QQ v e y u + QQ v e u u) = … -/ ring
lemma ov_lin {f : ℕ → Space → ℝ} {u y} (hf : ∀ a, Trial (f a)) (hu : Trial u) (hy : Trial y) (t : ℝ) (a) : ov f (t • y + u) a = t * ov f y a + ov f u a := by
  simp only [ov, Pi.add_apply, Pi.smul_apply, smul_eq_mul, mul_add, mul_left_comm (f _ _)]; /-> ⊢ ∫ (y_1 : Space), t * (f a y_1 * y y_1) + f a y_1 * u y_1 = (t * ∫ (y_1 : Space), f a y_1 * y y_1) + ∫ (y : Space), f a y * u y -/ isplit
lemma QQ_self (w e) {u} (hu : Trial u) : QQ (Vw w) e u u = (∫ x, gradSq u x) / 2 - ∑ a ∈ range 5, w a * (∫ x, Vg a x * u x ^ 2) - e * ∫ x, u x ^ 2 := by
  rw [QQ, form₁_self (wVw w) hu, iVw _ (by fun_prop)]; simp only [sq]; /-> ⊢ ((∫ (x : Space), gradSq u x) / 2 + -∑ x ∈ range 5, w x * ∫ (x_1 : Space), Vg x x_1 * (u x_1 * u x_1)) - e * ∫ (x : Space), u x * u x = ((∫ (x : Space), gradSq u x) / 2 - ∑ x ∈ range 5, w x * ∫ (x_1 : Space), Vg x x_1 * (u x_1 * u x_1)) - e * ∫ (x : Space), u x * u x -/ ring
lemma sends (t v) (h : ¬v < oM) {u} (hu : Trial u) : QQ (Vw (bw t v)) (bP t 1) (BB t v) u = ov (ZZ t) u v := by
  rw [ov, int_ZZ _ _ hu.rapid, BB, QQ_cmb (wVw _) (fun _ => trial_gg _) hu]; simp only [mul_sum]; rw [sum_comm]; sc
  --> x✝ : x✝¹ ∈ range (bLen v)
  --> ⊢ bC t v x✝¹ * QQ (Vw (bw t v)) (bP t 1) (gg (bIx v x✝¹)) u = ∑ x ∈ range 7, bO t v x * (bC t v x✝¹ * ∫ (x_1 : Space), DD x (bIx v x✝¹) x_1 * u x_1)
  rw [QQ, green_gg (wVw _) hu, iVw _ (by fun_prop)]
  --> ⊢ bC t v x✝¹ * (((∫ (x : Space), DD 1 (bIx v x✝¹) x * u x) + -∑ a ∈ range 5, bw t v a * ∫ (x : Space), Vg a x * (gg (bIx v x✝¹) x * u x)) - bP t 1 * ∫ (x : Space), gg (bIx v x✝¹) x * u x) = …
  simp [sum_range_succ, bO, h, DD0, DD2, mul_assoc]; ring
def vs (s : ℝ) (x : Space) := vn x + s * vA x
@[fun_prop] lemma wvs (s) : Weight (vs s) := by unfold vs; /-> ⊢ Weight fun x => vn x + s * vA x -/ fun_prop
lemma ivs (t) {u} (hu : Rapid u) : ∫ x, vs (bP t 0) x * u x = -∑ a ∈ range 5, bZ t a * ∫ x, 1 / ‖x - ax (nC a)‖ * u x := by
  have this (x) : vs (bP t 0) x * u x = -∑ a ∈ range 5, bZ t a * (1 / ‖x - ax (nC a)‖ * u x) := by
    rw [vs, vn, sum_nuc, show vA x = 1 / ‖x - ax (nC 1)‖ from rfl]; simp [sum_range_succ, bZ]; /-> ⊢ (-(nZ 4 / ‖x - ax (nC 4)‖) + (-(nZ 3 / ‖x - ax (nC 3)‖) + (-(nZ 2 / ‖x - ax (nC 2)‖) + (-(nZ 1 / ‖x - ax (nC 1)‖) + -(nZ 0 / ‖x - ax (nC 0)‖)))) + bP t 0 * ‖x - ax (nC 1)‖⁻¹) * u x = -(nZ 4 * (‖x - ax (nC 4)‖⁻¹ * u x)) + (-(nZ 3 * (‖x - ax (nC 3)‖⁻¹ * u x)) + (-(nZ 2 * (‖x - ax (nC 2)‖⁻¹ * u x)) + (-((nZ 1 - bP t 0) * (‖x - ax (nC 1)‖⁻¹ * u x)) + -(nZ 0 * (‖x - ax (nC 0)‖⁻¹ * u x))))) -/ ring
  simp only [this]; /-> ⊢ ∫ (x : Space), -∑ a ∈ range 5, bZ t a * (1 / ‖x - ax (nC a)‖ * u x) = … -/ isplit
lemma one_test (hg : Gau.Facts) (h : One.Facts) {t} (ht : t < 2) {f} (hf : Test f) : quad oM (bW t) (ov ff f) ≤ QQ (vs (bP t 0)) (bE t) f f := by
  obtain ⟨c0, c1, c2, -⟩ := h
  --> c0 : ∀ t < 2, 0 < 8 - bP t 0 ∧ 0 < bTau t ∧ 0 < bT2 t ∧ 0 < bP t 2 ∧ (∀ a < 5, 0 < bZ t a) ∧ bP t 1 ≤ -(bZe t * pP 2 / bT2 t) ^ 2 / 50 * bT2 t - bZe t * pP 3
  --> c1 : ∀ t < 2, ∀ a < 5, psd 30 fun i j => -bGI t (oM + (30 * a + i)) (oM + (30 * a + j)) - if i = j then 1 else 0
  --> c2 : ∀ t < 2, psd bK fun k l => -bGI t (bK + k) (bK + l) - ∑ a ∈ range 5, bTh t a * ∑ i ∈ range 30, bD t (oM + (30 * a + i)) k * bD t (oM + (30 * a + i)) l - 2 * bY t k l - 1 / bP t 2 * ∑ v ∈ range (bK + bK), bR t k v * bRG t l v - 1 / bTau t * if k < oM ∧ l < oM then bW t k l else 0
  obtain ⟨z0, ta, t2, de, zp, rh⟩ := c0 t ht
  --> z0 : 0 < 8 - bP t 0;  ta : 0 < bTau t;  t2 : 0 < bT2 t;  de : 0 < bP t 2;  zp : ∀ a < 5, 0 < bZ t a
  --> rh : bP t 1 ≤ -(bZe t * pP 2 / bT2 t) ^ 2 / 50 * bT2 t - bZe t * pP 3
  have ze : 0 < bZe t := div_pos z0 ta
  have tf := hf.trial
  --> tf : Trial f
  have atom (a) (ha : a < 5) {g} (tg : Trial g) : 0 ≤ (∫ x, gradSq g x) / 2 - bZe t * (∫ x, Vg a x * g x ^ 2) - bP t 1 * (∫ x, g x ^ 2) + ∑ i ∈ range 30, ov (ZZ t) g (oM + (30*a+i)) ^ 2 := by
    have se {g} (tg : Trial g) := QQ_self (fun b => bZe t * dl a b) (bP t 1) tg
    --> se : ∀ {g : Space → ℝ}, Trial g → QQ (Vw fun b => bZe t * dl a b) (bP t 1) g g = ((∫ (x : Space), gradSq g x) / 2 - ∑ a_1 ∈ range 5, bZe t * dl a a_1 * ∫ (x : Space), Vg a_1 x * g x ^ 2) - bP t 1 * ∫ (x : Space), g x ^ 2
    simp only [mul_assoc, ← mul_sum, sum_dl ha] at se
    --> se : ∀ {g : Space → ℝ}, Trial g → … = ((∫ (x : Space), gradSq g x) / 2 - bZe t * ∫ (x : Space), Vg a x * g x ^ 2) - bP t 1 * ∫ (x : Space), g x ^ 2
    have Z : 0 < bZe t * pP 2 / bT2 t := div_pos (mul_pos ze hg.1.2.2.1) t2
    have few : FewBelow Trial (form₁ (Vw fun b => bZe t * dl a b)) (bP t 1) 30 := by
      refine fewBelow_trial (wVw _) ((isL2Form_form₁ (wVw _)).test.fewBelow (hydrogenShells 4) (fun q x => hydrogenState (bZe t * pP 2 / bT2 t) q (x - ax (nC a)))
        (fun q hq => ((trial_hydrogenState Z hq).comp (by fun_prop)).memLp) (by decide +kernel) fun g hg' o => ?_)
      --> tg : Trial g✝;  hg' : Test g
      --> o : ∀ a_1 ∈ hydrogenShells 4, ∫ (x : Space), hydrogenState (bZe t * pP 2 / bT2 t) a_1 (x - ax (nC a)) * g x = 0
      --> ⊢ bP t 1 * ∫ (x : Space), g x ^ 2 ≤ form₁ (Vw fun b => bZe t * dl a b) g g
      have H := hydrogen_shells Z (ax (nC a)) 4 hg'
      --> H : (bohrLevel (bZe t * pP 2 / bT2 t) 4 * ∫ (x : Space), g x ^ 2) - ∑ q ∈ hydrogenShells 4, (bohrLevel (bZe t * pP 2 / bT2 t) 4 - bohrLevel (bZe t * pP 2 / bT2 t) (q.2.2 + q.1)) * (∫ (x : Space), hydrogenState (bZe t * pP 2 / bT2 t) q (x - ax (nC a)) * g x) ^ 2 ≤ form₁ (fun x => -(bZe t * pP 2 / bT2 t) / ‖x - ax (nC a)‖) g g
      rw [sum_eq_zero fun q hq => by rw [o q hq]; ring, form₁_self (by fun_prop) hg'.trial] at H
      --> H : … - 0 ≤ (∫ (x : Space), gradSq g x) / 2 + ∫ (x : Space), … * g x ^ 2
      have dv (c r y : ℝ) : -c / r * y = -c * (1 / r * y) := by ring
      rw [integral_congr_ae (.of_forall fun x => dv _ ‖x - ax (nC a)‖ (g x ^ 2)), integral_const_mul, bohrLevel] at H
      --> H : (-(bZe t * pP 2 / bT2 t / (↑4 + 1)) ^ 2 / 2 * ∫ (x : Space), g x ^ 2) - 0 ≤ (∫ (x : Space), gradSq g x) / 2 + -(bZe t * pP 2 / bT2 t) * ∫ (a_1 : Space), 1 / ‖a_1 - ax (nC a)‖ * g a_1 ^ 2
      have s := se hg'.trial
      --> s : QQ (Vw fun b => bZe t * dl a b) (bP t 1) g g = ((∫ (x : Space), gradSq g x) / 2 - bZe t * ∫ (x : Space), Vg a x * g x ^ 2) - bP t 1 * ∫ (x : Space), g x ^ 2
      simp only [QQ, ← sq] at s
      --> s : form₁ (Vw fun b => bZe t * dl a b) g g - bP t 1 * ∫ (x : Space), g x ^ 2 = …
      have n : 0 ≤ ∫ x, g x ^ 2 := by positivity
      have e1 : bT2 t * (bZe t * pP 2 / bT2 t) = bZe t * pP 2 := by field_simp
      have e2 : bT2 t = 1 - 8 * bZe t * pP 1 := rfl
      push_cast at H
      --> H : (-(bZe t * pP 2 / bT2 t / (4 + 1)) ^ 2 / 2 * ∫ (x : Space), g x ^ 2) - 0 ≤ …
      linear_combination bT2 t * H + bZe t * (pot hg a hg').2 + (∫ x, g x ^ 2) * rh - s - (∫ x, 1 / ‖x - ax (nC a)‖ * g x ^ 2) * e1 + (∫ x, gradSq g x) / 2 * e2
    have sd (i) (hi : i < 30) {u} (hu : Trial u) : QQ (Vw fun b => bZe t * dl a b) (bP t 1) (BB t (oM + (30*a+i))) u = ov (ZZ t) u (oM + (30*a+i)) := by
      rw [← sends _ _ (by omega) hu]; congr 2; funext b
      --> b : ℕ  ⊢ bZe t * dl a b = bw t (oM + (30 * a + i)) b
      rw [bw, if_pos (by unfold bK; omega), show (oM + (30*a+i) - oM) / 30 = a by omega, kd_eq]
    have := (QQ_form (wVw fun b => bZe t * dl a b) (bP t 1)).finite_rank_le (n := 30) (u := fun i => BB t (oM + (30*a+i))) (d := fun _ => 1)
      (by simpa only [FewBelow, QQ, sq] using few) (fun _ _ => tBB _ _) (by simp) (psd_congr (c1 t ht a ha) fun i hi j _ => by rw [sd i hi (tBB _ _), bGI_eq, ov] <;> simp) g tg
    --> this : 0 ≤ QQ (Vw fun b => bZe t * dl a b) (bP t 1) g g + ∑ i ∈ range 30, QQ (Vw fun b => bZe t * dl a b) (bP t 1) (BB t (oM + (30 * a + i))) g ^ 2 / 1
    rwa [se tg, sum_congr rfl fun i hi => by rw [sd i (mem_range.1 hi) tg, div_one]] at this
  have sZ : ∑ a ∈ range 5, bZ t a = 8 - bP t 0 := by simp [sum_range_succ, bZ, nZ]; /-> ⊢ 2 + 2 + 2 + 1 + 1 = 8 -/ ring
  have sT : ∑ a ∈ range 5, bTh t a = 1 := by simp only [bTh, ← sum_div, sZ, div_self z0.ne']
  have s5 (F : ℕ → ℝ) : ∑ a ∈ range 5, F a = F 0 + F 1 + F 2 + F 3 + F 4 := by simp [sum_range_succ]
  let w (a) := bZe t * bTh t a
  have all {g} (tg : Trial g) : 0 ≤ QQ (Vw w) (bP t 1) g g + ∑ a ∈ range 5, bTh t a * ∑ i ∈ range 30, ov (ZZ t) g (oM + (30*a+i)) ^ 2 := by
    have := sum_nonneg (s := range 5) fun a ha => mul_nonneg (show 0 ≤ bTh t a from (div_pos (zp a (mem_range.1 ha)) z0).le) (atom a (mem_range.1 ha) tg)
    --> this : 0 ≤ ∑ i ∈ range 5, bTh t i * ((((∫ (x : Space), gradSq g x) / 2 - bZe t * ∫ (x : Space), Vg i x * g x ^ 2) - bP t 1 * ∫ (x : Space), g x ^ 2) + ∑ i_1 ∈ range 30, ov (ZZ t) g (oM + (30 * i + i_1)) ^ 2)
    rw [QQ_self _ _ tg]; simp only [s5, w] at this sT ⊢
    --> sT : bTh t 0 + bTh t 1 + bTh t 2 + bTh t 3 + bTh t 4 = 1  ⊢ (long)
    linear_combination this + ((∫ x, gradSq g x) / 2 - bP t 1 * (∫ x, g x ^ 2)) * sT
  obtain ⟨l, el⟩ : ∃ l, ov (ZZ t) f = l := ⟨_, rfl⟩
  let u := cmb bK l fun k => BB t (bK + k)
  have tu : Trial u := trial_cmb (fun _ => tBB _ _) _
  have su {g} (tg : Trial g) : QQ (Vw w) (bP t 1) u g = ∑ k ∈ range bK, l k * ov (ZZ t) g (bK+k) := by
    rw [QQ_cmb (wVw _) (fun _ => tBB _ _) tg]; sc
    --> x✝ : x✝¹ ∈ range bK
    --> ⊢ l x✝¹ * QQ (Vw w) (bP t 1) (BB t (bK + x✝¹)) g = l x✝¹ * ov (ZZ t) g (bK + x✝¹)
    rw [← sends _ _ (by unfold bK; omega) tg]; congr 3; funext a; /-> a : ℕ  ⊢ w a = bw t (bK + x✝¹) a -/ simp [bw, w]
  have ou (v) : ov (ZZ t) u v = ∑ k ∈ range bK, l k * bGI t v (bK+k) := by
    rw [ov, int_cmb' (fun _ => tBB _ _) (tZZ _ _).rapid]; /-> ⊢ ∑ a ∈ range bK, l a * ∫ (y : Space), ZZ t v y * BB t (bK + a) y = ∑ k ∈ range bK, l k * bGI t v (bK + k) -/ simp only [bGI_eq]
  have I1 := all (isSubspace_trial.closed (-1) u f tu tf)
  --> I1 : 0 ≤ QQ (Vw w) (bP t 1) (-1 • u + f) (-1 • u + f) + ∑ a ∈ range 5, bTh t a * ∑ i ∈ range 30, ov (ZZ t) (-1 • u + f) (oM + (30 * a + i)) ^ 2
  have e1 : ∑ a ∈ range 5, bTh t a * ∑ i ∈ range 30, ov (ZZ t) ((-1 : ℝ) • u + f) (oM + (30*a+i)) ^ 2 =
      quad bK (fun k m => ∑ a ∈ range 5, bTh t a * ∑ i ∈ range 30, bD t (oM + (30*a+i)) k * bD t (oM + (30*a+i)) m) l := by
    rw [quad_sum]; refine sum_congr rfl fun a ha => ?_
    --> a : ℕ;  ha : a ∈ range 5  ⊢ … = quad bK (fun k m => …) l
    rw [quad_mul, quad_sum]; congr 1; refine sum_congr rfl fun i hi => ?_
    --> i : ℕ;  hi : i ∈ range 30  ⊢ … = quad bK (fun k m => …) l
    rw [quad_outer, ← sq, ov_lin (tZZ t) tf tu, ou, el]; congr 1
    --> ⊢ -1 * ∑ k ∈ range bK, l k * bGI t (oM + (30 * a + i)) (bK + k) + l (oM + (30 * a + i)) = ∑ i_1 ∈ range bK, bD t (oM + (30 * a + i)) i_1 * l i_1
    simp only [bD, sub_mul, sum_sub_distrib, kd_eq, mul_comm (l _)]; rw [sum_dl (by unfold bK; grind)]; /-> ⊢ -1 * ∑ x ∈ range bK, bGI t (oM + (30 * a + i)) (bK + x) * l x + l (oM + (30 * a + i)) = l (oM + (30 * a + i)) - ∑ x ∈ range bK, bGI t (oM + (30 * a + i)) (bK + x) * l x -/ ring
  have e2 : QQ (Vw w) (bP t 1) u u = quad bK (fun k m => bGI t (bK+k) (bK+m)) l := by
    simp only [su tu, ou, mul_sum]; sc; sc; /-> x✝² : x✝³ ∈ range bK;  x✝ : x✝¹ ∈ range bK  ⊢ l x✝³ * (l x✝¹ * bGI t (bK + x✝³) (bK + x✝¹)) = l x✝³ * (fun k m => bGI t (bK + k) (bK + m)) x✝³ x✝¹ * l x✝¹ -/ ring
  rw [e1, QQ_sq (wVw _) tf tu, e2, su tf, el, QQ_self _ _ tf] at I1
  --> I1 : 0 ≤ (((∫ (x : Space), gradSq f x) / 2 - ∑ a ∈ range 5, w a * ∫ (x : Space), Vg a x * f x ^ 2) - bP t 1 * ∫ (x : Space), f x ^ 2) + 2 * -1 * ∑ k ∈ range bK, l k * l (bK + k) + (-1) ^ 2 * quad bK (fun k m => bGI t (bK + k) (bK + m)) l + quad bK (fun k m => ∑ a ∈ range 5, bTh t a * ∑ i ∈ range 30, bD t (oM + (30 * a + i)) k * bD t (oM + (30 * a + i)) m) l
  have tR (k) : Trial (cmb (bK+bK) (bR t k) (ZZ t)) := trial_cmb (tZZ t) _
  obtain ⟨R, eR⟩ : ∃ R, R = cmb bK l fun k => cmb (bK+bK) (bR t k) (ZZ t) := ⟨_, rfl⟩
  have tr : Trial R := eR ▸ trial_cmb tR _
  have e3 : ∫ x, R x * R x = quad bK (fun k m => ∑ v ∈ range (bK+bK), bR t k v * bRG t m v) l := by
    rw [eR, cmb_ov tR tR]; sc; rw [mul_sum]; sc; simp only [cmb_ov (tZZ t) (tZZ t), bRG, bGZ_eq]; /-> x✝² : x✝³ ∈ range bK;  x✝ : x✝¹ ∈ range bK  ⊢ l x✝³ * (l x✝¹ * ∑ a ∈ range (bK + bK), bR t x✝³ a * ∑ b ∈ range (bK + bK), bR t x✝¹ b * ∫ (x : Space), ZZ t a x * ZZ t b x) = (l x✝³ * ∑ a ∈ range (bK + bK), bR t x✝³ a * ∑ b ∈ range (bK + bK), bR t x✝¹ b * ∫ (x : Space), ZZ t a x * ZZ t b x) * l x✝¹ -/ ring
  have e4 : ∫ x, R x * f x = quad bK (bY t) l + ∑ k ∈ range bK, l k * l (bK+k) := by
    rw [eR, int_cmb tR tf.rapid, quad, ← sum_add_distrib]; refine sum_congr rfl fun k hk => ?_
    --> k : ℕ;  hk : k ∈ range bK
    --> ⊢ l k * ov (fun a => cmb (bK + bK) (bR t a) (ZZ t)) f k = ∑ j ∈ range bK, l k * bY t k j * l j + l k * l (bK + k)
    rw [ov, int_cmb (tZZ t) tf.rapid, el, sum_range_add, mul_add]; congr 1
    --> ⊢ l k * ∑ x ∈ range bK, bR t k x * l x = ∑ j ∈ range bK, l k * bY t k j * l j
    · rw [mul_sum]; refine sum_congr rfl fun v hv => ?_; /-> v : ℕ;  hv : v ∈ range bK  ⊢ l k * (bR t k v * l v) = l k * bY t k v * l v -/ simp [bR, mem_range.1 hv, mul_assoc]
    --> ⊢ l k * ∑ x ∈ range bK, bR t k (bK + x) * l (bK + x) = l k * l (bK + k)
    · simp [bR, kd, mem_range.1 hk]
  have I2 : 0 ≤ ∫ x, (bP t 2 * f x ^ 2 + 2 * (R x * f x) + 1 / bP t 2 * (R x * R x)) :=
    integral_nonneg fun x => le_of_le_of_eq (b := (bP t 2 * f x + R x)^2 / bP t 2) (by positivity) (by field_simp; /-> x : Space  ⊢ (bP t 2 * f x + R x) ^ 2 = bP t 2 * f x * (bP t 2 * f x + R x * 2) + R x ^ 2 -/ ring)
  isplit at I2; rw [e3, e4] at I2
  --> I2 : 0 ≤ (bP t 2 * ∫ (a : Space), f a ^ 2) + 2 * (quad bK (bY t) l + ∑ k ∈ range bK, l k * l (bK + k)) + 1 / bP t 2 * quad bK (fun k m => ∑ v ∈ range (bK + bK), bR t k v * bRG t m v) l
  have e5 : quad bK (fun k m => if k < oM ∧ m < oM then bW t k m else 0) l = quad oM (bW t) (ov ff f) := by
    have this (k) (h : k < oM) : l k = ov ff f k := by
      rw [← el]; ic x; /-> x : Space  ⊢ ZZ t k x * f x = ff k x * f x -/ simp [ZZ, ZS, cmb, bO, h, kd, bLen, bC, bIx, DD0, ff]
    simp [quad, bK, sum_range_add]
    --> ⊢ (∑ i ∈ range oM, ∑ j ∈ range oM, if i < oM ∧ j < oM then l i * bW t i j * l j else 0) = ∑ i ∈ range oM, ∑ j ∈ range oM, ov ff f i * bW t i j * ov ff f j
    exact S2_congr fun a ha b hb => by simp [this, ha, hb]
  have I3 := quad_nonneg (c2 t ht) l
  --> I3 : 0 ≤ quad bK (fun k l => -bGI t (bK + k) (bK + l) - ∑ a ∈ range 5, bTh t a * ∑ i ∈ range 30, bD t (oM + (30 * a + i)) k * bD t (oM + (30 * a + i)) l - 2 * bY t k l - 1 / bP t 2 * ∑ v ∈ range (bK + bK), bR t k v * bRG t l v - 1 / bTau t * if k < oM ∧ l < oM then bW t k l else 0) l
  simp only [quad_sub, quad_neg, quad_mul, e5] at I3
  --> I3 : 0 ≤ -quad bK (fun i j => bGI t (bK + i) (bK + j)) l - quad bK (fun i j => ∑ a ∈ range 5, bTh t a * ∑ i_1 ∈ range 30, bD t (oM + (30 * a + i_1)) i * bD t (oM + (30 * a + i_1)) j) l - 2 * quad bK (bY t) l - 1 / bP t 2 * quad bK (fun i j => ∑ v ∈ range (bK + bK), bR t i v * bRG t j v) l - 1 / bTau t * quad oM (bW t) (ov ff f)
  have I4 := sum_le_sum (s := range 5) fun a ha => mul_le_mul_of_nonneg_left (pot hg a hf).1 (zp a (mem_range.1 ha)).le
  --> I4 : ∑ i ∈ range 5, bZ t i * ∫ (x : Space), 1 / ‖x - ax (nC i)‖ * f x ^ 2 ≤ ∑ i ∈ range 5, bZ t i * ((∫ (x : Space), Vg i x * f x ^ 2) + 4 * pP 0 * ∫ (x : Space), gradSq f x)
  have I5 : 1 / bTau t * quad oM (bW t) (ov ff f) ≤ (∫ x, gradSq f x) / 2 - ∑ a ∈ range 5, w a * (∫ x, Vg a x * f x ^ 2) - (bP t 1 - bP t 2) * ∫ x, f x ^ 2 := by linarith
  have ew (a) : bTau t * w a = bZ t a := by simp only [w, bZe, bTh]; /-> ⊢ bTau t * ((8 - bP t 0) / bTau t * (bZ t a / (8 - bP t 0))) = bZ t a -/ field_simp
  rw [one_div, inv_mul_le_iff₀ ta, mul_sub, mul_sub, mul_sum] at I5
  --> I5 : quad oM (bW t) (ov ff f) ≤ bTau t * ((∫ (x : Space), gradSq f x) / 2) - ∑ i ∈ range 5, bTau t * (w i * ∫ (x : Space), Vg i x * f x ^ 2) - bTau t * ((bP t 1 - bP t 2) * ∫ (x : Space), f x ^ 2)
  simp only [← mul_assoc, ew] at I5
  --> I5 : quad oM (bW t) (ov ff f) ≤ (… - ∑ x ∈ range 5, bZ t x * ∫ (x_1 : Space), Vg x x_1 * f x_1 ^ 2) - bTau t * (bP t 1 - bP t 2) * ∫ (x : Space), f x ^ 2
  simp only [mul_add, sum_add_distrib, ← sum_mul, sZ] at I4
  --> I4 : … ≤ (∑ x ∈ range 5, bZ t x * ∫ (x_1 : Space), Vg x x_1 * f x_1 ^ 2) + (8 - bP t 0) * (4 * pP 0 * ∫ (x : Space), gradSq f x)
  rw [QQ, form₁_self (wvs _) tf, ivs _ (by fun_prop)]; simp only [← sq, bE, bTau] at I5 ⊢
  --> I5 : quad oM (bW t) (ov ff f) ≤ ((1 - 8 * pP 0 * (8 - bP t 0)) * ((∫ (x : Space), gradSq f x) / 2) - …) - (1 - 8 * pP 0 * (8 - bP t 0)) * (bP t 1 - bP t 2) * ∫ (x : Space), f x ^ 2
  --> ⊢ quad oM (bW t) (ov ff f) ≤ ((∫ (x : Space), gradSq f x) / 2 + -∑ a ∈ range 5, bZ t a * ∫ (x : Space), 1 / ‖x - ax (nC a)‖ * f x ^ 2) - (1 - 8 * pP 0 * (8 - bP t 0)) * (bP t 1 - bP t 2) * ∫ (x : Space), f x ^ 2
  linarith
lemma one_trial (hg : Gau.Facts) (h : One.Facts) {t} (ht : t < 2) {f} (hf : Trial f) : quad oM (bW t) (ov ff f) ≤ QQ (vs (bP t 0)) (bE t) f f := by
  obtain ⟨F, a⟩ := hf.exists_approximates
  --> F : ℕ → Space → ℝ;  a : Approximates F f
  have o (k) := a.value.integral_mul (V := ff k) (by fun_prop)
  --> o : ∀ (k : ℕ), Filter.Tendsto (fun n => ∫ (x : Space), ff k x * F n x) Filter.atTop (nhds (∫ (x : Space), ff k x * f x))
  exact le_of_tendsto_of_tendsto' (tendsto_finsetSum _ fun i _ => tendsto_finsetSum _ fun j _ => ((o i).mul_const _).mul (o j))
    ((a.tendsto_form₁ a (wvs _)).sub ((a.value.mul a.value).integral.const_mul _)) fun n => one_test hg h ht (a.test n)
end W
end
end

-- Module Prj
def Prj.Facts : Prop :=
  (∀ «k» : ℕ, «k» < ((4 : ℕ) * (Numerics.«fR»)) → (∀ «i» : ℕ, «i» < (Numerics.«oN») → ((((Numerics.«wSt» «k» «i») + (Numerics.«wLn» «k» «i»)) ≤ (Numerics.«oN»)) ∧ (∀ «j» : ℕ, «j» < (Numerics.«oN») → ((((Numerics.«wSt» «k» «i») ≤ «j») ∧ ((«j» < ((Numerics.«wSt» «k» «i») + (Numerics.«wLn» «k» «i»))) ∧ ((Numerics.«pcl» «i» «j») = («k» / (Numerics.«fR»))))) ∨ ((Numerics.«cP» «k» «i» «j») = (0 : ℝ))))))) ∧
  (Numerics.psd ((4 : ℕ) * (Numerics.«fR»)) fun «k» «l» : ℕ => ((Numerics.«kd» «k» «l») - (if ((«k» / (Numerics.«fR»)) = («l» / (Numerics.«fR»))) then (∑ «i» ∈ Finset.range (Numerics.«oN»), (∑ «j» ∈ Finset.range (Numerics.«wLn» «k» «i»), ((Numerics.«cP» «k» «i» ((Numerics.«wSt» «k» «i») + «j»)) * (Numerics.«cW» «l» «i» ((Numerics.«wSt» «k» «i») + «j»))))) else (0 : ℝ)))) ∧
  True
section
open QM Finset Numerics
noncomputable section
namespace W
lemma SG_eq (g a b c d) : SG g a b c d = ∑ k ∈ range (4*fR), fF g k a b * fF g k c d := by
  have e : SG g a b c d = SG0 g a b c d := by
    simp only [SG, SG0]; split_ifs; swap; /-> h✝ : ¬fCl a b % 4 = fCl c d % 4  ⊢ 0 = 0 -/ rfl
    --> h✝ : fCl a b % 4 = fCl c d % 4
    --> ⊢ (↑(∑ j ∈ range (min fR (fLen g (fCl a b % 4))), (fN a b (fCol g + j) * fN c d (fCol g + j) + 1125899906842624)) - ↑(33554432 * ∑ j ∈ range (min fR (fLen g (fCl a b % 4))), (fN a b (fCol g + j) + fN c d (fCol g + j)))) / 4398046511104 = ∑ j ∈ range (min fR (fLen g (fCl a b % 4))), fD a b (fCol g + j) * fD c d (fCol g + j)
    push_cast; rw [mul_sum, ← sum_sub_distrib, sum_div]; sc; unfold fD; /-> x✝ : x✝¹ ∈ range (min fR (fLen g (fCl a b % 4)))  ⊢ (↑(fN a b (fCol g + x✝¹)) * ↑(fN c d (fCol g + x✝¹)) + 1125899906842624 - 33554432 * (↑(fN a b (fCol g + x✝¹)) + ↑(fN c d (fCol g + x✝¹)))) / 4398046511104 = (↑(fN a b (fCol g + x✝¹)) - 33554432) / 2097152 * ((↑(fN c d (fCol g + x✝¹)) - 33554432) / 2097152) -/ ring
  rw [e]
  --> ⊢ SG0 g a b c d = ∑ k ∈ range (4 * fR), fF g k a b * fF g k c d
  refine Eq.trans ?_ (sum_range_div_mod 4 fR fun k j => (if fCl a b % 4 = k ∧ j < fLen g k then fD a b (fCol g + j) else 0) * (if fCl c d % 4 = k ∧ j < fLen g k then fD c d (fCol g + j) else 0)).symm
  --> ⊢ SG0 g a b c d = ∑ i ∈ range 4, ∑ j ∈ range fR, (if fCl a b % 4 = i ∧ j < fLen g i then fD a b (fCol g + j) else 0) * if fCl c d % 4 = i ∧ j < fLen g i then fD c d (fCol g + j) else 0
  rw [sum_eq_single_of_mem (fCl a b % 4) (by grind) fun k _ h => by simp [h.symm]]
  --> ⊢ SG0 g a b c d = ∑ j ∈ range fR, (if fCl a b % 4 = fCl a b % 4 ∧ j < fLen g (fCl a b % 4) then fD a b (fCol g + j) else 0) * if fCl c d % 4 = fCl a b % 4 ∧ j < fLen g (fCl a b % 4) then fD c d (fCol g + j) else 0
  simp only [SG0]; split_ifs with h
  --> h : fCl a b % 4 = fCl c d % 4
  --> ⊢ ∑ j ∈ range (min fR (fLen g (fCl a b % 4))), fD a b (fCol g + j) * fD c d (fCol g + j) = ∑ x ∈ range fR, (if True ∧ x < fLen g (fCl a b % 4) then fD a b (fCol g + x) else 0) * if fCl c d % 4 = fCl a b % 4 ∧ x < fLen g (fCl a b % 4) then fD c d (fCol g + x) else 0
  · rw [← range_inter_range, ← sum_ite_mem]; sc; simp only [← h]; simp only [mem_range, true_and]; /-> x✝ : x✝¹ ∈ range fR  ⊢ (if x✝¹ < fLen g (fCl a b % 4) then fD a b (fCol g + x✝¹) * fD c d (fCol g + x✝¹) else 0) = (if x✝¹ < fLen g (fCl a b % 4) then fD a b (fCol g + x✝¹) else 0) * if x✝¹ < fLen g (fCl a b % 4) then fD c d (fCol g + x✝¹) else 0 -/ split_ifs <;> simp
  --> h : ¬fCl a b % 4 = fCl c d % 4
  --> ⊢ 0 = ∑ x ∈ range fR, (if True ∧ x < fLen g (fCl a b % 4) then fD a b (fCol g + x) else 0) * if fCl c d % 4 = fCl a b % 4 ∧ x < fLen g (fCl a b % 4) then fD c d (fCol g + x) else 0
  · simp [Ne.symm h]
lemma SG_pos (M g) : P4 M (SG g) := P4_of (by simp only [SG_eq]; /-> ⊢ psd (M * M) fun p q => ∑ k ∈ range (4 * fR), fF g k (p / M) (p % M) * fF g k (q / M) (q % M) -/ exact psd_gram _ _ fun p k => fF g k (p/M) (p%M))
lemma Vt_eq (a) {b} (c) {d} (hb : b < oM) (hd : d < oM) : Vt a b c d = SG 0 a b c d := by
  have p : 0 < oM := by omega
  rw [Vt, Vt0, if_neg (by omega)]
  --> ⊢ SG 0 (max (b + a * oM) (d + c * oM) / oM) (max (b + a * oM) (d + c * oM) % oM) (min (b + a * oM) (d + c * oM) / oM) (min (b + a * oM) (d + c * oM) % oM) = SG 0 a b c d
  rcases le_total (b+a*oM) (d+c*oM) with h | h <;>
    simp [h, Nat.add_mul_div_right _ _ p, Nat.div_eq_of_lt hb, Nat.div_eq_of_lt hd, Nat.mod_eq_of_lt hb, Nat.mod_eq_of_lt hd]
  --> h : b + a * oM ≤ d + c * oM  ⊢ SG 0 c d a b = SG 0 a b c d
  simp only [SG_eq, mul_comm]
lemma Vc_eq (h : Ort.Facts) : Vc = JJ VV ff := by
  have this (a b c d) : cV4 a b c d = JJ (KV 0) ff a b c d := by
    have e (y) : KV 0 y * (ten (ff a) (ff b) y * ten (ff c) (ff d) y) = ∑ l ∈ range oN, oC d l * ∑ k ∈ range oN, oC c k * ∑ j ∈ range oN, oC b j * ∑ i ∈ range oN, oC a i *
        (KV 0 y * (ten (gg i) (gg j) y * ten (gg k) (gg l) y)) := by
      simp only [ten, ff, cmb, ← mul_assoc]; simp only [mul_sum]; simp only [sum_mul]; sc; sc; sc; sc; /-> x✝⁶ : x✝⁷ ∈ range oN;  x✝⁴ : x✝⁵ ∈ range oN;  x✝² : x✝³ ∈ range oN;  x✝ : x✝¹ ∈ range oN  ⊢ KV 0 y * (oC a x✝¹ * gg x✝¹ (y 0)) * (oC b x✝³ * gg x✝³ (y 1)) * (oC c x✝⁵ * gg x✝⁵ (y 0)) * (oC d x✝⁷ * gg x✝⁷ (y 1)) = oC d x✝⁷ * (oC c x✝⁵ * (oC b x✝³ * (oC a x✝¹ * KV 0 y * gg x✝¹ (y 0) * gg x✝³ (y 1) * gg x✝⁵ (y 0) * gg x✝⁷ (y 1)))) -/ ring
    simp only [JJ, e]
    --> ⊢ cV4 a b c d = ∫ (y : Config 2), ∑ l ∈ range oN, oC d l * ∑ k ∈ range oN, oC c k * ∑ j ∈ range oN, oC b j * ∑ i ∈ range oN, oC a i * (KV 0 y * (ten (gg i) (gg j) y * ten (gg k) (gg l) y))
    have rg := fun a => (trial_gg a).rapid
    --> rg : ∀ (a : ℕ), Rapid (gg a)
    generalize hg : gg = g at rg; isplit; subst hg
    --> ⊢ cV4 a b c d = ∑ x ∈ range oN, oC d x * ∑ x_1 ∈ range oN, oC c x_1 * ∑ x_2 ∈ range oN, oC b x_2 * ∑ x_3 ∈ range oN, oC a x_3 * ∫ (a : Config 2), KV 0 a * (ten (gg x_3) (gg x_2) a * ten (gg x_1) (gg x) a)
    unfold cV4 cV3 cV2 cV1
    --> ⊢ ∑ l ∈ range oN, oC d l * ∑ k ∈ range oN, oC c k * ∑ j ∈ range oN, oC b j * ∑ i ∈ range oN, oC a i * ER 0 i j k l = …
    iterate 4 (refine sum_congr rfl fun _ _ => congrArg _ ?_)
    --> x✝⁶ : x✝⁷ ∈ range oN;  x✝⁴ : x✝⁵ ∈ range oN;  x✝² : x✝³ ∈ range oN;  x✝ : x✝¹ ∈ range oN
    --> ⊢ ER 0 x✝¹ x✝³ x✝⁵ x✝⁷ = ∫ (a : Config 2), KV 0 a * (ten (gg x✝¹) (gg x✝³) a * ten (gg x✝⁵) (gg x✝⁷) a)
    apply ER_eq h <;> (apply mem_range.1; assumption)
  funext a b c d; rw [Vc, this, this, J_swap 0 ff b, ite_self]; /-> a b c d : ℕ  ⊢ JJ (KV 0) ff a b c d = JJ VV ff a b c d -/ rfl
lemma proj (ho : Ort.Facts) (h : Prj.Facts) : Proj oM ff Vt := by
  obtain ⟨h1, h2, -⟩ := h
  --> h1 : ∀ k < 4 * fR, ∀ i < oN, wSt k i + wLn k i ≤ oN ∧ ∀ j < oN, wSt k i ≤ j ∧ j < wSt k i + wLn k i ∧ pcl i j = k / fR ∨ cP k i j = 0
  --> h2 : psd (4 * fR) fun k l => kd k l - if k / fR = l / fR then ∑ i ∈ range oN, ∑ j ∈ range (wLn k i), cP k i (wSt k i + j) * cW l i (wSt k i + j) else 0
  have rg := fun a => (trial_gg a).rapid
  --> rg : ∀ (a : ℕ), Rapid (gg a)
  have rf := fun a => (trial_ff a).rapid
  --> rf : ∀ (a : ℕ), Rapid (ff a)
  have win (k) (hk : k < 4*fR) (F : ℕ → ℕ → ℝ) : ∑ i ∈ range oN, ∑ j ∈ range (wLn k i), cP k i (wSt k i + j) * F i (wSt k i + j) = S2 oN fun i j => cP k i j * F i j := by
    refine sum_congr rfl fun i hi => ?_
    --> i : ℕ;  hi : i ∈ range oN  ⊢ … = ∑ b ∈ range oN, (fun i j => cP k i j * F i j) i b
    obtain ⟨a, b⟩ := h1 k hk i (mem_range.1 hi)
    --> a : wSt k i + wLn k i ≤ oN
    --> b : ∀ j < oN, wSt k i ≤ j ∧ j < wSt k i + wLn k i ∧ pcl i j = k / fR ∨ cP k i j = 0
    rw [← sum_subset (s₁ := Ico (wSt k i) (wSt k i + wLn k i)) (s₂ := range oN) (by grind) fun j hj n => mul_eq_zero_of_left ((b j (mem_range.1 hj)).resolve_left (by grind)) _, sum_Ico_eq_sum_range]
    --> ⊢ … = ∑ k_1 ∈ range (wSt k i + wLn k i - wSt k i), cP k i (wSt k i + k_1) * F i (wSt k i + k_1)
    simp
  have zero (k) (hk : k < 4*fR) (F : ℕ → ℕ → ℝ) (h : ∀ i j, pcl i j = k / fR → F i j = 0) : 0 = S2 oN fun i j => cP k i j * F i j := by
    refine (sum_eq_zero fun i hi => sum_eq_zero fun j hj => ?_).symm
    --> i : ℕ;  hi : i ∈ range oN;  j : ℕ;  hj : j ∈ range oN  ⊢ cP k i j * F i j = 0
    rcases (h1 k hk i (mem_range.1 hi)).2 j (mem_range.1 hj) with a | a
    --> a : wSt k i ≤ j ∧ j < wSt k i + wLn k i ∧ pcl i j = k / fR
    exacts [mul_eq_zero_of_right _ (h _ _ a.2.2), mul_eq_zero_of_left a _]
  have U (k) (hk : k < 4*fR) (a) (ha : a < oN) (b) (hb : b < oN) : cU a b k = S2 oN fun i j => cP k i j * JJ (KV 1) gg a b i j := by
    unfold cU; split_ifs with c
    --> c : pcl a b = k / fR
    --> ⊢ ∑ i ∈ range oN, ∑ j ∈ range (wLn k i), cP k i (wSt k i + j) * ER0 1 (max (qX a i) (qX b (wSt k i + j))) (min (qX a i) (qX b (wSt k i + j))) = …
    · exact (win k hk (ER 1 a b)).trans (S2_congr fun i hi j hj => by rw [ER_eq ho 1 ha hb hi hj])
    --> c : ¬pcl a b = k / fR  ⊢ 0 = S2 oN fun i j => cP k i j * JJ (KV 1) gg a b i j
    · exact zero k hk _ fun i j e => (eri_eq ..).2 (by unfold pcl at c e ⊢; /-> c : ¬(gX a + gX b) % 2 + 2 * ((gY a + gY b) % 2) = k / fR;  i j : ℕ;  e : (gX i + gX j) % 2 + 2 * ((gY i + gY j) % 2) = k / fR  ⊢ (gX a + gX i) % 2 + 2 * ((gY a + gY i) % 2) ≠ (gX b + gX j) % 2 + 2 * ((gY b + gY j) % 2) -/ omega)
  have ge (k) : gem oM ff (fF 0 k) = gem oN gg (cP k) := by
    ext y; simp only [gem, ten, ff, cmb, cP, cP1, sum_mul]; simp only [mul_sum, sum_mul]
    --> y : Config 2
    --> ⊢ ∑ x ∈ range oM, ∑ x_1 ∈ range oM, ∑ x_2 ∈ range oN, ∑ i ∈ range oN, fF 0 k x x_1 * (oC x x_2 * gg x_2 (y 0) * (oC x_1 i * gg i (y 1))) = ∑ x ∈ range oN, ∑ x_1 ∈ range oN, ∑ x_2 ∈ range oM, ∑ i ∈ range oM, oC x_2 x * (fF 0 k x_2 i * oC i x_1) * (gg x (y 0) * gg x_1 (y 1))
    rw [sum_comm_cycle]; sc; rw [sum_comm_cycle]; sc; sc; sc; /-> x✝⁶ : x✝⁷ ∈ range oN;  x✝⁴ : x✝⁵ ∈ range oN;  x✝² : x✝³ ∈ range oM;  x✝ : x✝¹ ∈ range oM  ⊢ fF 0 k x✝³ x✝¹ * (oC x✝³ x✝⁷ * gg x✝⁷ (y 0) * (oC x✝¹ x✝⁵ * gg x✝⁵ (y 1))) = oC x✝³ x✝⁷ * (fF 0 k x✝³ x✝¹ * oC x✝¹ x✝⁵) * (gg x✝⁷ (y 0) * gg x✝⁵ (y 1)) -/ ring
  intro w hw
  --> w : Config 2 → ℝ;  hw : Rapid w  ⊢ B4 oM Vt (o2 ff w) (o2 ff w) ≤ ∫ (y : Config 2), VV y * w y ^ 2
  have iv (y) : (VV y)⁻¹ = KV 1 y := by simp [VV, KV, KK]
  have rG (k) := rapid_gem (M := oM) rf (fF 0 k)
  --> rG : ∀ (k : ℕ), Rapid (gem oM ff (fF 0 k))
  refine le_of_eq_of_le ?_ (sum_sq_le_of_projection (d := fun _ => 1) (bazley (n := 4*fR) (W := VV) (f := w) (g := fun k => gem oM ff (fF 0 k))
    (ae_distinct.mono fun y h => one_div_pos.2 (norm_sub_pos_iff.2 (h 0 1 (by decide)))) (by fun_prop) (fun _ _ => by fun_prop) (fun _ _ _ _ => by simp only [iv]; /-> x✝³ : ℕ;  x✝² : x✝³ < 4 * fR;  x✝¹ : ℕ;  x✝ : x✝¹ < 4 * fR  ⊢ Integrable (fun x => KV 1 x * (gem oM ff (fF 0 x✝³) x * gem oM ff (fF 0 x✝¹) x)) volume -/ fun_prop))
    (psd_congr h2 fun k hk l hl => ?_))
  --> ⊢ B4 oM Vt (o2 ff w) (o2 ff w) = ∑ i ∈ range (4 * fR), (∫ (x : Config 2), gem oM ff (fF 0 i) x * w x) ^ 2 / 1
  · rw [B4, S4_congr fun a _ b hb c _ d hd => by rw [Vt_eq a c hb hd]]
    --> ⊢ (S4 oM fun a b c d => SG 0 a b c d * (o2 ff w a b * o2 ff w c d)) = …
    simp only [int_gem rf (by fun_prop : Weight w), div_one, SG_eq, sq, S4, S2, sum_mul]; simp only [mul_sum]
    --> ⊢ ∑ x ∈ range oM, ∑ b ∈ range oM, ∑ x_1 ∈ range oM, ∑ x_2 ∈ range oM, ∑ i ∈ range (4 * fR), fF 0 i x b * fF 0 i x_1 x_2 * (o2 ff w x b * o2 ff w x_1 x_2) = ∑ x ∈ range (4 * fR), ∑ x_1 ∈ range oM, ∑ x_2 ∈ range oM, ∑ x_3 ∈ range oM, ∑ i ∈ range oM, fF 0 x x_1 x_2 * o2 ff w x_1 x_2 * (fF 0 x x_3 i * o2 ff w x_3 i)
    symm; iterate 4 (rw [sum_comm]; sc)
    --> x✝⁷ : ℕ;  x✝⁶ : x✝⁷ ∈ range oM;  x✝⁵ : ℕ;  x✝⁴ : x✝⁵ ∈ range oM;  x✝³ : ℕ;  x✝² : x✝³ ∈ range oM
    --> x✝¹ : ℕ;  x✝ : x✝¹ ∈ range oM
    --> ⊢ ∑ x ∈ range (4 * fR), fF 0 x x✝⁷ x✝⁵ * o2 ff w x✝⁷ x✝⁵ * (fF 0 x x✝³ x✝¹ * o2 ff w x✝³ x✝¹) = ∑ i ∈ range (4 * fR), fF 0 i x✝⁷ x✝⁵ * fF 0 i x✝³ x✝¹ * (o2 ff w x✝⁷ x✝⁵ * o2 ff w x✝³ x✝¹)
    sc; /-> x✝⁸ : x✝⁹ ∈ range oM;  x✝ : x✝¹ ∈ range (4 * fR)  ⊢ fF 0 x✝¹ x✝⁹ x✝⁷ * o2 ff w x✝⁹ x✝⁷ * (fF 0 x✝¹ x✝⁵ x✝³ * o2 ff w x✝⁵ x✝³) = fF 0 x✝¹ x✝⁹ x✝⁷ * fF 0 x✝¹ x✝⁵ x✝³ * (o2 ff w x✝⁹ x✝⁷ * o2 ff w x✝⁵ x✝³) -/ ring
  --> k : ℕ;  hk : k < 4 * fR;  l : ℕ;  hl : l < 4 * fR
  --> ⊢ (kd k l - if k / fR = l / fR then ∑ i ∈ range oN, ∑ j ∈ range (wLn k i), cP k i (wSt k i + j) * cW l i (wSt k i + j) else 0) = (if k = l then 1 else 0) - ∫ (x : Config 2), (VV x)⁻¹ * (gem oM ff (fF 0 k) x * gem oM ff (fF 0 l) x)
  · refine congrArg₂ (· - ·) (by simp [kd]) ?_
    --> ⊢ (if k / fR = l / fR then … else 0) = …
    simp only [iv, ge]; rw [gem_gem rg (wKV 1)]
    --> ⊢ … = B4 oN (JJ (KV 1) gg) (cP k) (cP l)
    trans S2 oN fun i j => cP k i j * cU i j l
    --> ⊢ … = S2 oN fun i j => cP k i j * cU i j l
    · split_ifs with c
      --> c : k / fR = l / fR
      --> ⊢ ∑ i ∈ range oN, ∑ j ∈ range (wLn k i), cP k i (wSt k i + j) * cW l i (wSt k i + j) = S2 oN fun i j => cP k i j * cU i j l
      exacts [win k hk (cU · · l), zero k hk _ fun i j e => if_neg (by omega)]
    --> ⊢ (S2 oN fun i j => cP k i j * cU i j l) = B4 oN (JJ (KV 1) gg) (cP k) (cP l)
    · refine S2_congr fun a ha b hb => ?_
      --> a : ℕ;  ha : a < oN;  b : ℕ;  hb : b < oN
      --> ⊢ cP k a b * cU a b l = S2 oN ((fun a b c d => JJ (KV 1) gg a b c d * (cP k a b * cP l c d)) a b)
      rw [U l hl a ha b hb, ← S2_mul]; sc; sc; /-> x✝² : x✝³ ∈ range oN;  x✝ : x✝¹ ∈ range oN  ⊢ (fun a_1 b_1 => cP k a b * (cP l a_1 b_1 * JJ (KV 1) gg a b a_1 b_1)) x✝³ x✝¹ = … a b x✝³ x✝¹ -/ ring
end W
end
end

-- Module Fin
def Fin.Facts : Prop :=
  (((Numerics.«xR») ≤ (Numerics.«oM»)) ∧ (((0 : ℝ) < (Numerics.«xLam»)) ∧ (((0 : ℝ) < ((Numerics.«bP» (0 : ℕ) (0 : ℕ)) - (Numerics.«bP» (1 : ℕ) (0 : ℕ)))) ∧ (((0 : ℝ) < (Numerics.«xS» (0 : ℕ))) ∧ ((Numerics.«xS» (1 : ℕ)) < (0 : ℝ)))))) ∧
  (∀ «t» : ℕ, «t» < (2 : ℕ) → (((0 : … (the rest restates the numerics in Lean)
section
open QM Finset Numerics
noncomputable section
namespace W
lemma xA_eq (h : xR ≤ oM) (t) : xA t = AA oM (xX t) (xK t) (xP t 1) Vt Vc := by
  have this (c) (F : ℕ → ℝ) : (if c < xR then ∑ i ∈ range xR, xX t c i * F i else 0) = ∑ i ∈ range oM, xX t c i * F i := by
    split_ifs with a
    --> a : c < xR  ⊢ ∑ i ∈ range xR, xX t c i * F i = ∑ i ∈ range oM, xX t c i * F i
    · exact sum_subset (range_mono h) fun i _ n => by rw [xX, if_neg (by grind), zero_mul]
    --> a : ¬c < xR  ⊢ 0 = ∑ i ∈ range oM, xX t c i * F i
    · simp [xX, a]
  funext a b c d; /-> a b c d : ℕ  ⊢ xA t a b c d = AA oM (xX t) (xK t) (xP t 1) Vt Vc a b c d -/ simp only [xA, this, AA, Lx, kd_eq]
lemma FX_eq (t l) : cmb oM l (FX oM (xX t) ff) = cmb oM (fun a => ∑ c ∈ range oM, l c * xX t c a) ff := cmb_cmb _ _ _
lemma skew (t) : Skew oM (FX oM (xX t) ff) ff := fun u hu => by
  --> ⊢ ∫ (y : Space), cmb oM (ov ff u) (FX oM (xX t) ff) y * u y = 0
  rw [FX_eq, int_cmb trial_ff hu.trial.rapid]; simp only [sum_mul]
  --> ⊢ ∑ x ∈ range oM, ∑ i ∈ range oM, ov ff u i * xX t i x * ov ff u x = 0
  apply CharZero.eq_neg_self_iff.1
  --> ⊢ … = -∑ x ∈ range oM, ∑ i ∈ range oM, ov ff u i * xX t i x * ov ff u x
  conv_lhs => rw [sum_comm]
  --> ⊢ ∑ y ∈ range oM, ∑ x ∈ range oM, ov ff u y * xX t y x * ov ff u x = …
  simp only [← sum_neg_distrib]; sc; sc; unfold xX; /-> x✝² : x✝³ ∈ range oM;  x✝ : x✝¹ ∈ range oM  ⊢ (ov ff u x✝³ * if x✝³ < xR ∧ x✝¹ < xR then xD t x✝³ x✝¹ - xD t x✝¹ x✝³ else 0) * ov ff u x✝¹ = -((ov ff u x✝¹ * if x✝¹ < xR ∧ x✝³ < xR then xD t x✝¹ x✝³ - xD t x✝³ x✝¹ else 0) * ov ff u x✝³) -/ grind
lemma xO_eq {m v e} (hv : Weight v) (h : ∀ i j, xH0 m i j = QQ v e (gg i) (gg j)) (t l) :
    QQ v e (cmb oM l (FX oM (xX t) ff)) (cmb oM l (FX oM (xX t) ff)) = quad oM (xO t m) l := by
  have two {f : ℕ → Space → ℝ} (hf : ∀ a, Trial (f a)) (n c d) : QQ v e (cmb n c f) (cmb n d f) = ∑ a ∈ range n, c a * ∑ b ∈ range n, d b * QQ v e (f b) (f a) := by
    rw [QQ_cmb hv hf (trial_cmb hf _)]; sc; /-> x✝ : x✝¹ ∈ range n  ⊢ c x✝¹ * QQ v e (f x✝¹) (cmb n d f) = c x✝¹ * ∑ b ∈ range n, d b * QQ v e (f b) (f x✝¹) -/ rw [(QQ_form hv e).symm _ _ (hf _) (trial_cmb hf _), QQ_cmb hv hf (hf _)]
  have H (a b) : QQ v e (ff b) (ff a) = xH m a b := by
    rw [(QQ_form hv e).symm _ _ (trial_ff _) (trial_ff _), ff, ff, two trial_gg]; /-> ⊢ ∑ a_1 ∈ range oN, oC a a_1 * ∑ b_1 ∈ range oN, oC b b_1 * QQ v e (gg b_1) (gg a_1) = xH m a b -/ simp only [xH, xH1, h]
  refine Eq.trans ?_ (quad_conj (n := oM) (A := xH m) (range oM) (xX t) l)
  --> ⊢ … = quad oM (xH m) fun i => ∑ a ∈ range oM, l a * xX t a i
  rw [FX_eq, two trial_ff]; sc; rw [mul_sum]; sc; rw [H]; /-> x✝² : x✝³ ∈ range oM;  x✝ : x✝¹ ∈ range oM  ⊢ (∑ c ∈ range oM, l c * xX t c x✝³) * ((∑ c ∈ range oM, l c * xX t c x✝¹) * xH m x✝³ x✝¹) = (fun i => ∑ a ∈ range oM, l a * xX t a i) x✝³ * xH m x✝³ x✝¹ * (fun i => ∑ a ∈ range oM, l a * xX t a i) x✝¹ -/ ring
lemma side (hg : Gau.Facts) (ho : Ort.Facts) (h1 : One.Facts) (hp : Prj.Facts) (hu : Up.Facts) (h : Fin.Facts) {t} (ht : t < 2) :
    ∀ᶠ ψ in nearGround Sy, xS t * xP t 3 ≤ xS t * mean (fun x => ∑ i, vA (x i)) ψ := by
  obtain ⟨⟨r, la, ds, -⟩, c1, c2, c3, c4, -⟩ := h
  --> r : xR ≤ oM;  la : 0 < xLam;  ds : 0 < bP 0 0 - bP 1 0
  --> c1 : ∀ t < 2, 0 < xB t 0 ∧ 0 < xB t 1 ∧ 0 < xP t 1 ∧ 0 ≤ xP t 2 ∧ xS t * xP t 3 < xL t
  --> c2 : ∀ t < 2, psd oM fun c d => xK t c d - 2 * (1 + 1 / xP t 1) / xLam * xO t 2 c d
  --> c3 : ∀ t < 2, psd oM fun a b => xW t a b - 3 * xK t a b - ∑ q ∈ range oM, (SG (3 * t + 1) a q b q + 3 * SG (3 * t + 2) a q b q - 2 * SG (3 * t + 3) q a q b - 2 * SG (3 * t + 3) a q b q + SG (3 * t + 3) q a b q + SG (3 * t + 3) a q q b) + 2 * xG t a b
  --> c4 : ∀ t < 2, psd (oM * oM) fun p q => xM t (p / oM) (p % oM) (q / oM) (q % oM)
  obtain ⟨b0, b1, et, mu, L⟩ := c1 t ht
  --> b0 : 0 < xB t 0;  b1 : 0 < xB t 1;  et : 0 < xP t 1;  mu : 0 ≤ xP t 2;  L : xS t * xP t 3 < xL t
  have O := on_ff ho
  --> O : ON oM ff
  have oF (a) : Orb (FX oM (xX t) ff a) := orb_cmb orb_ff _
  have tY := trial_cmb (M := oM) fun a => (oF a).t
  --> tY : ∀ (c : ℕ → ℝ), Trial (cmb oM c (FX oM (xX t) ff))
  have kato : Kato oM (FX oM (xX t) ff) (2*(1+1/xP t 1)) (xK t) := fun l z => by
    --> l : ℕ → ℝ;  z : Space
    --> ⊢ 2 * (1 + 1 / xP t 1) * ∫ (y : Space), 1 / ‖y - z‖ * cmb oM l (FX oM (xX t) ff) y ^ 2 ≤ quad oM (xK t) l
    have w0 : Weight fun _ : Space => (0:ℝ) := by fun_prop
    --> w0 : Weight fun x => 0
    refine le_trans ?_ (quad_le (c2 t ht) l)
    --> ⊢ … ≤ quad oM (fun i j => 2 * (1 + 1 / xP t 1) / xLam * xO t 2 i j) l
    rw [quad_mul, ← xO_eq (e := -(xLam^2/2)) w0 (fun i j => by simp [xH0, QQ, green_gg w0 (trial_gg j), gG_eq, DD0]), div_mul_eq_mul_div, mul_div_assoc]
    --> ⊢ … ≤ 2 * (1 + 1 / xP t 1) * (QQ (fun x => 0) (-(xLam ^ 2 / 2)) (cmb oM l (FX oM (xX t) ff)) (cmb oM l (FX oM (xX t) ff)) / xLam)
    refine mul_le_mul_of_nonneg_left ((le_div_iff₀ la).2 ?_) (by positivity)
    --> ⊢ (∫ (y : Space), …) * xLam ≤ …
    have ty := tY l
    --> ty : Trial (cmb oM l (FX oM (xX t) ff))
    generalize cmb oM l _ = y at *
    --> y : Space → ℝ;  ty : Trial y
    --> ⊢ (∫ (y_1 : Space), 1 / ‖y_1 - z‖ * y y_1 ^ 2) * xLam ≤ QQ (fun x => 0) (-(xLam ^ 2 / 2)) y y
    have wv : Weight fun x : Space => -xLam * (1 / ‖x - z‖) := by fun_prop
    have := ty.le_form₁ (s := (∅ : Finset ℕ)) (u := 0) (c := 0) (e := -(xLam^2/2)) wv (by simp) fun g hg => by
      --> g : Space → ℝ;  hg : Test g
      --> ⊢ (-(xLam ^ 2 / 2) * ∫ (x : Space), g x ^ 2) - ∑ a ∈ ∅, 0 a * (∫ (x : Space), 0 a x * g x) ^ 2 ≤ form₁ (fun x => -xLam * (1 / ‖x - z‖)) g g
      rw [form₁_self wv hg.trial]; simp only [sum_empty, mul_assoc, integral_const_mul]; /-> ⊢ … - 0 ≤ (∫ (x : Space), gradSq g x) / 2 + -xLam * ∫ (a : Space), 1 / ‖a - z‖ * g a ^ 2 -/ linarith [coulomb_le hg z xLam]
    --> this : (-(xLam ^ 2 / 2) * ∫ (x : Space), y x ^ 2) - ∑ a ∈ ∅, 0 a * (∫ (x : Space), 0 a x * y x) ^ 2 ≤ form₁ (fun x => -xLam * (1 / ‖x - z‖)) y y
    rw [form₁_self wv ty] at this
    --> this : … ≤ (∫ (x : Space), gradSq y x) / 2 + ∫ (x : Space), -xLam * (1 / ‖x - z‖) * y x ^ 2
    rw [QQ, form₁_self w0 ty]
    --> ⊢ … ≤ ((∫ (x : Space), gradSq y x) / 2 + ∫ (x : Space), 0 * y x ^ 2) - -(xLam ^ 2 / 2) * ∫ (x : Space), y x * y x
    simp only [sum_empty, mul_assoc, integral_const_mul, ← sq] at this ⊢; /-> this : … - 0 ≤ (∫ (x : Space), gradSq y x) / 2 + -xLam * ∫ (a : Space), 1 / ‖a - z‖ * y a ^ 2  ⊢ … ≤ ((∫ (x : Space), gradSq y x) / 2 + 0 * ∫ (a : Space), y a ^ 2) - -(xLam ^ 2 / 2) * ∫ (a : Space), y a ^ 2 -/ linarith
  have one (u) (hu : Test u) : xE t * (∫ y, u y ^ 2) + quad oM (xW t) (ov ff u) ≤ form₁ vn u u + xS t * (∫ y, vA y * u y ^ 2) + 2 * form₁ vn (cmb oM (ov ff u) (FX oM (xX t) ff)) u := by
    have tu := hu.trial
    --> tu : Trial u
    have ty := tY (ov ff u)
    --> ty : Trial (cmb oM (ov ff u) (FX oM (xX t) ff))
    have sp (s) {y} (ty : Trial y) : form₁ (vs s) y u = form₁ vn y u + s * ∫ x, vA x * (y x * u x) := by
      rw [form₁_eq (wvs s) ty tu, form₁_eq wvn ty tu]; simp only [vs, add_mul, mul_assoc]; isplit; /-> ⊢ ∑ k, (∫ (x : Space), pd (unit k) y x * pd (unit k) u x) / 2 + ((∫ (a : Space), vn a * (y a * u a)) + s * ∫ (a : Space), vA a * (y a * u a)) = (∑ k, (∫ (x : Space), pd (unit k) y x * pd (unit k) u x) / 2 + ∫ (a : Space), vn a * (y a * u a)) + … -/ ring
    have k (m) (hm : m < 2) := one_trial hg h1 hm (isSubspace_trial.closed (xT t m) _ u ty tu)
    --> k : ∀ m < 2, quad oM (bW m) (ov ff (xT t m • cmb oM (ov ff u) (FX oM (xX t) ff) + u)) ≤ QQ (vs (bP m 0)) (bE m) (xT t m • cmb oM (ov ff u) (FX oM (xX t) ff) + u) (xT t m • cmb oM (ov ff u) (FX oM (xX t) ff) + u)
    have e (m) : quad oM (bW m) (ov ff (xT t m • cmb oM (ov ff u) (FX oM (xX t) ff) + u)) =
        quad oM (fun c d => ∑ a ∈ range oM, ∑ b ∈ range oM, xI t m c a * bW m a b * xI t m d b) (ov ff u) := by
      have this (a) (ha : a < oM) : ov ff (xT t m • cmb oM (ov ff u) (FX oM (xX t) ff) + u) a = ∑ c ∈ range oM, ov ff u c * xI t m c a := by
        rw [ov_lin trial_ff tu ty, FX_eq, ov_cmb trial_ff O _ ha, ← sum_dl ha (ov ff u), mul_sum, ← sum_add_distrib]; sc; rw [xI, kd_eq]; /-> x✝ : x✝¹ ∈ range oM  ⊢ xT t m * (ov ff u x✝¹ * xX t x✝¹ a) + dl a x✝¹ * ov ff u x✝¹ = ov ff u x✝¹ * (xT t m * xX t x✝¹ a + dl a x✝¹) -/ ring
      exact Eq.trans (S2_congr fun a ha b hb => by rw [this a ha, this b hb]) (quad_conj (n := oM) (A := bW m) (range oM) (xI t m) (ov ff u))
    have o (m) (hm : m < 2) := xO_eq (m := m) (e := bE m) (wvs (bP m 0)) (fun i j => by
      --> m : ℕ;  hm : m < 2;  i j : ℕ  ⊢ xH0 m i j = QQ (vs (bP m 0)) (bE m) (gg i) (gg j)
      rw [xH0, if_pos hm, QQ, green_gg (wvs _) (trial_gg j), ivs _ (by fun_prop)]; simp only [gG_eq, DD0, oV0_eq]; ring) t (ov ff u)
    --> o : ∀ m < 2, QQ (vs (bP m 0)) (bE m) (cmb oM (ov ff u) (FX oM (xX t) ff)) (cmb oM (ov ff u) (FX oM (xX t) ff)) = quad oM (xO t m) (ov ff u)
    have k0 := k 0 (by omega); have k1 := k 1 (by omega)
    --> k0 : quad oM (bW 0) (ov ff (xT t 0 • cmb oM (ov ff u) (FX oM (xX t) ff) + u)) ≤ QQ (vs (bP 0 0)) (bE 0) (xT t 0 • cmb oM (ov ff u) (FX oM (xX t) ff) + u) (xT t 0 • cmb oM (ov ff u) (FX oM (xX t) ff) + u)
    --> k1 : quad oM (bW 1) (ov ff (xT t 1 • cmb oM (ov ff u) (FX oM (xX t) ff) + u)) ≤ QQ (vs (bP 1 0)) (bE 1) (xT t 1 • cmb oM (ov ff u) (FX oM (xX t) ff) + u) (xT t 1 • cmb oM (ov ff u) (FX oM (xX t) ff) + u)
    rw [e, QQ_sq (wvs _) tu ty, o _ (by omega), QQ, QQ, sp _ tu, sp _ ty, skew t u hu] at k0 k1
    --> k0 : quad oM (fun c d => ∑ a ∈ range oM, ∑ b ∈ range oM, xI t 0 c a * bW 0 a b * xI t 0 d b) (ov ff u) ≤ ((form₁ vn u u + bP 0 0 * ∫ (x : Space), vA x * (u x * u x)) - bE 0 * ∫ (x : Space), u x * u x) + 2 * xT t 0 * ((form₁ vn (cmb oM (ov ff u) (FX oM (xX t) ff)) u + bP 0 0 * ∫ (x : Space), vA x * (cmb oM (ov ff u) (FX oM (xX t) ff) x * u x)) - bE 0 * 0) + xT t 0 ^ 2 * quad oM (xO t 0) (ov ff u)
    --> k1 : quad oM (fun c d => ∑ a ∈ range oM, ∑ b ∈ range oM, xI t 1 c a * bW 1 a b * xI t 1 d b) (ov ff u) ≤ ((form₁ vn u u + bP 1 0 * ∫ (x : Space), vA x * (u x * u x)) - bE 1 * ∫ (x : Space), u x * u x) + 2 * xT t 1 * ((form₁ vn (cmb oM (ov ff u) (FX oM (xX t) ff)) u + bP 1 0 * ∫ (x : Space), vA x * (cmb oM (ov ff u) (FX oM (xX t) ff) x * u x)) - bE 1 * 0) + xT t 1 ^ 2 * quad oM (xO t 1) (ov ff u)
    have be : (0:ℝ) ≤ _ := (integral_nonneg fun x => mul_self_nonneg _).trans_eq (qq_qq trial_ff O tu.rapid tu.rapid)
    --> be : 0 ≤ (∫ (y : Space), u y * u y) - ∑ a ∈ range oM, ov ff u a * ov ff u a
    simp only [← sq] at k0 k1 be
    --> k0 : … ≤ ((form₁ vn u u + bP 0 0 * ∫ (x : Space), vA x * u x ^ 2) - bE 0 * ∫ (x : Space), u x ^ 2) + … + …
    --> k1 : … ≤ ((form₁ vn u u + bP 1 0 * ∫ (x : Space), vA x * u x ^ 2) - bE 1 * ∫ (x : Space), u x ^ 2) + … + …
    --> be : 0 ≤ (∫ (y : Space), u y ^ 2) - ∑ x ∈ range oM, ov ff u x ^ 2
    have a0 : xB t 0 + xB t 1 = 1 := by simp [xB]
    have a1 : xB t 0 * xT t 0 + xB t 1 * xT t 1 = 1 := by simp [xT]; field_simp; /-> ⊢ -bP 1 0 + bP 0 0 = bP 0 0 - bP 1 0 -/ ring
    have a2 : xB t 0 * xT t 0 * bP 0 0 + xB t 1 * xT t 1 * bP 1 0 = 0 := by simp [xT]; field_simp; /-> ⊢ bP 1 0 * bP 0 0 * (-1 + 1) = (bP 0 0 - bP 1 0) * 0 -/ ring
    unfold xW xE xS
    --> ⊢ ((xB t 0 * bE 0 + xB t 1 * bE 1 - xP t 2) * ∫ (y : Space), u y ^ 2) + quad oM (fun c d => ∑ m ∈ range 2, xB t m * (∑ a ∈ range oM, ∑ b ∈ range oM, xI t m c a * bW m a b * xI t m d b - xT t m ^ 2 * xO t m c d) + if c = d then xP t 2 else 0) (ov ff u) ≤ (form₁ vn u u + (xB t 0 * bP 0 0 + xB t 1 * bP 1 0) * ∫ (y : Space), vA y * u y ^ 2) + …
    simp only [sum_range_succ, sum_range_zero, zero_add, quad_add, quad_mul, quad_sub, quad_diagonal, ← mul_sum]
    --> ⊢ … + (xB t 0 * (quad oM (fun i j => ∑ a ∈ range oM, ∑ b ∈ range oM, xI t 0 i a * bW 0 a b * xI t 0 j b) (ov ff u) - xT t 0 ^ 2 * quad oM (xO t 0) (ov ff u)) + xB t 1 * (quad oM (fun i j => ∑ a ∈ range oM, ∑ b ∈ range oM, xI t 1 i a * bW 1 a b * xI t 1 j b) (ov ff u) - xT t 1 ^ 2 * quad oM (xO t 1) (ov ff u)) + xP t 2 * ∑ i ∈ range oM, ov ff u i ^ 2) ≤ …
    generalize cmb oM (ov ff u) _ = y at *
    --> y : Space → ℝ;  ty : Trial y
    --> k : ∀ m < 2, quad oM (bW m) (ov ff (xT t m • y + u)) ≤ QQ (vs (bP m 0)) (bE m) (xT t m • y + u) (xT t m • y + u)
    --> e : ∀ (m : ℕ), quad oM (bW m) (ov ff (xT t m • y + u)) = …
    --> o : ∀ m < 2, QQ (vs (bP m 0)) (bE m) y y = quad oM (xO t m) (ov ff u)
    --> k0 : … ≤ … + 2 * xT t 0 * ((form₁ vn y u + bP 0 0 * ∫ (x : Space), vA x * (y x * u x)) - bE 0 * 0) + …
    --> k1 : … ≤ … + 2 * xT t 1 * ((form₁ vn y u + bP 1 0 * ∫ (x : Space), vA x * (y x * u x)) - bE 1 * 0) + …
    --> ⊢ … ≤ … + 2 * form₁ vn y u
    linear_combination xB t 0 * k0 + xB t 1 * k1 + xP t 2 * be + form₁ vn u u * a0 + 2 * form₁ vn y u * a1 + 2 * (∫ x, vA x * (y x * u x)) * a2
  filter_upwards [nearGround_state (upper hu), stat oF trial_ff (skew t) (half_pos (sub_pos.2 L))] with ψ ⟨⟨s1, s2, P, n⟩, E⟩ st
  --> ψ : Config 4 → ℝ;  s1 : ContDiff ℝ (↑⊤) ψ;  s2 : HasCompactSupport ψ;  P : Sy.Allowed ψ
  --> n : ∫ (x : Fin 4 → Space), ψ x ^ 2 = 1;  E : Sy.energy ψ < eU + nuclearRepulsion nuclei
  --> st : form Sy (XX oM (FX oM (xX t) ff) ff ψ) ψ ≤ (xL t - xS t * xP t 3) / 2
  have tψ : Test ψ := ⟨s1, s2⟩
  have m := many orb_ff O et kato (proj ho hp) (skew t) one tψ n
  --> m : 4 * xE t + nuclearRepulsion nuclei + D2 oM (xW t) (ga ff ψ) - 3 * D2 oM (xK t) (ga ff ψ) + D4 oM (AA oM (xX t) (xK t) (xP t 1) Vt (JJ VV ff)) (Ga ff ψ) / 2 ≤ Sy.energy ψ + xS t * mean (fun x => ∑ i, vA (x i)) ψ + 2 * form Sy (XX oM (FX oM (xX t) ff) ff ψ) ψ
  rw [← Vc_eq ho, ← xA_eq r] at m
  --> m : … + D4 oM (xA t) (Ga ff ψ) / 2 ≤ …
  have G (a b) : xG t a b = S2 oM fun c d => SG (3*t+1) a b c d * xRef t c d := by
    unfold xG S2; sc; sc; /-> x✝² : x✝³ ∈ range oM;  x✝ : x✝¹ ∈ range oM  ⊢ (if xRef t x✝³ x✝¹ = 0 then 0 else SG (3 * t + 1) a b x✝³ x✝¹ * xRef t x✝³ x✝¹) = (fun c d => SG (3 * t + 1) a b c d * xRef t c d) x✝³ x✝¹ -/ split_ifs with h <;> simp [h]
  have s := sos (A := xA t) (W := fun a b => xW t a b - 3 * xK t a b) (κ := xRef t) (fun a => (trial_ff a).rapid) O tψ.trial.rapid P n
    (SG_pos _ (3*t+1)) (SG_pos _ (3*t+2)) (SG_pos _ (3*t+3)) (P4_of (Y := xM t) (c4 t ht)) (psd_congr (c3 t ht) fun a _ b _ => by
      --> a : ℕ;  x✝¹ : a < oM;  b : ℕ;  x✝ : b < oM  ⊢ (long)
      congr 1; rw [G, ← S2_mul]; refine S2_congr fun c _ d _ => ?_
      --> c : ℕ;  x✝¹ : c < oM;  d : ℕ;  x✝ : d < oM
      --> ⊢ 2 * (SG (3 * t + 1) a b c d * xRef t c d) = (SG (3 * t + 1) a b c d + SG (3 * t + 1) c d a b) * xRef t c d
      simp only [SG_eq, mul_comm (fF _ _ c d)]; /-> ⊢ 2 * ((∑ k ∈ range (4 * fR), fF (3 * t + 1) k a b * fF (3 * t + 1) k c d) * xRef t c d) = (∑ k ∈ range (4 * fR), fF (3 * t + 1) k a b * fF (3 * t + 1) k c d + ∑ x ∈ range (4 * fR), fF (3 * t + 1) x a b * fF (3 * t + 1) x c d) * xRef t c d -/ ring)
  --> s : 0 ≤ (B4 oM (SG (3 * t + 1)) (xRef t) (xRef t) + S2 oM fun a b => 4 * SG (3 * t + 3) a b a b - 2 * SG (3 * t + 3) a b b a) + D2 oM (fun a b => xW t a b - 3 * xK t a b) (ga ff ψ) + D4 oM (xA t) (Ga ff ψ) / 2
  have e : B4 oM (SG (3*t+1)) (xRef t) (xRef t) = S2 oM fun a b => xRef t a b * xG t a b :=
    S2_congr fun a _ b _ => by rw [G, ← S2_mul]; sc; sc; /-> a : ℕ;  x✝⁵ : a < oM;  b : ℕ;  x✝⁴ : b < oM;  x✝² : x✝³ ∈ range oM;  x✝ : x✝¹ ∈ range oM  ⊢ (fun a b c d => SG (3 * t + 1) a b c d * (xRef t a b * xRef t c d)) a b x✝³ x✝¹ = (fun a_1 b_1 => xRef t a b * (SG (3 * t + 1) a b a_1 b_1 * xRef t a_1 b_1)) x✝³ x✝¹ -/ ring
  simp only [e, D2, sub_mul, mul_assoc (3:ℝ), S2_sub _ (fun _ _ => 3 * _), S2_mul] at s m
  --> m : ((4 * xE t + nuclearRepulsion nuclei + S2 oM fun a b => xW t a b * ga ff ψ a b) - 3 * S2 oM fun a b => xK t a b * ga ff ψ a b) + D4 oM (xA t) (Ga ff ψ) / 2 ≤ …
  --> s : 0 ≤ ((S2 oM fun a b => xRef t a b * xG t a b) + …) + ((S2 oM fun a b => xW t a b * ga ff ψ a b) - 3 * S2 oM fun a b => xK t a b * ga ff ψ a b) + D4 oM (xA t) (Ga ff ψ) / 2
  simp only [xL, S2] at s m st
  --> st : … ≤ (4 * xE t - eU - ∑ a ∈ range oM, ∑ b ∈ range oM, xRef t a b * xG t a b - ∑ a ∈ range oM, ∑ b ∈ range oM, (4 * SG (3 * t + 3) a b a b - 2 * SG (3 * t + 3) a b b a) - xS t * xP t 3) / 2
  --> s : 0 ≤ ∑ x ∈ range oM, ∑ x_1 ∈ range oM, xRef t x x_1 * xG t x x_1 + ∑ x ∈ range oM, ∑ x_1 ∈ range oM, (4 * SG (3 * t + 3) x x_1 x x_1 - 2 * SG (3 * t + 3) x x_1 x_1 x) + (∑ x ∈ range oM, ∑ x_1 ∈ range oM, xW t x x_1 * ga ff ψ x x_1 - 3 * ∑ x ∈ range oM, ∑ x_1 ∈ range oM, xK t x x_1 * ga ff ψ x x_1) + D4 oM (xA t) (Ga ff ψ) / 2
  --> m : 4 * xE t + nuclearRepulsion nuclei + ∑ x ∈ range oM, ∑ x_1 ∈ range oM, xW t x x_1 * ga ff ψ x x_1 - 3 * ∑ x ∈ range oM, ∑ x_1 ∈ range oM, xK t x x_1 * ga ff ψ x x_1 + D4 oM (xA t) (Ga ff ψ) / 2 ≤ …
  linarith
end W
end
end

-- Module Main
def Main.Facts : Prop :=
  (((2.871842 : ℝ) ≤ (Numerics.«xP» (0 : ℕ) (3 : ℕ))) ∧ ((Numerics.«xP» (1 : ℕ) (3 : ℕ)) < (3.514968 : ℝ))) ∧
  True
theorem Facts.Up (h : _root_.Facts) : Up.Facts :=
  ⟨h.1, h.2.1, h.2.2.1, h.2.2.2.1, trivial⟩
theorem Facts.Gau (h : _root_.Facts) : Gau.Facts :=
  ⟨h.2.2.2.2.1, h.2.2.2.2.2.1, h.2.2.2.2.2.2.1, trivial⟩
theorem Facts.Ort (h : _root_.Facts) : Ort.Facts :=
  ⟨h.2.2.2.2.2.2.2.1, h.2.2.2.2.2.2.2.2.1, trivial⟩
theorem Facts.One (h : _root_.Facts) : One.Facts :=
  ⟨h.2.2.2.2.2.2.2.2.2.1, h.2.2.2.2.2.2.2.2.2.2.1, h.2.2.2.2.2.2.2.2.2.2.2.1, trivial⟩
theorem Facts.Prj (h : _root_.Facts) : Prj.Facts :=
  ⟨h.2.2.2.2.2.2.2.2.2.2.2.2.1, h.2.2.2.2.2.2.2.2.2.2.2.2.2.1, trivial⟩
theorem Facts.Fin (h : _root_.Facts) : Fin.Facts := …  -- left out, as it's much like another proof
theorem Facts.Main (h : _root_.Facts) : Main.Facts :=
  ⟨h.2.2.2.2.2.2.2.2.2.2.2.2.2.2.2.2.2.2.2.1, trivial⟩
section
theorem main : Facts → Claim (2.871842) ∧ ¬Claim (3.514968) := by
  intro h
  --> h : Facts
  have s := fun t (ht : t < 2) => W.side h.Gau h.Ort h.One h.Prj h.Up h.Fin ht
  --> s : ∀ t < 2, ∀ᶠ (ψ : (Fin 4 → Space) → ℝ) in QM.nearGround W.Sy, Numerics.xS t * Numerics.xP t 3 ≤ Numerics.xS t * mean (fun x => ∑ i, W.vA (x i)) ψ
  have m : quantity ∈ Set.Icc (Numerics.xP 0 3) (Numerics.xP 1 3) := W.reg.groundValue_mem (by
    --> ⊢ ∀ᶠ (ψ : QM.Config 4 → ℝ) in QM.nearGround W.Sy, mean (fun x => ∑ i, 1 / ‖x i - !₂[0, 0, 3.952]‖) ψ ∈ Set.Icc (Numerics.xP 0 3) (Numerics.xP 1 3)
    filter_upwards [s 0 (by omega), s 1 (by omega)] with ψ a b
    --> ψ : QM.Config 4 → ℝ
    --> a : Numerics.xS 0 * Numerics.xP 0 3 ≤ Numerics.xS 0 * mean (fun x => ∑ i, W.vA (x i)) ψ
    --> b : Numerics.xS 1 * Numerics.xP 1 3 ≤ Numerics.xS 1 * mean (fun x => ∑ i, W.vA (x i)) ψ
    exact ⟨le_of_mul_le_mul_left a h.Fin.1.2.2.2.1, (mul_le_mul_left_of_neg h.Fin.1.2.2.2.2).1 b⟩)
  exact ⟨h.Main.1.1.trans m.1, not_le.2 (m.2.trans_lt h.Main.1.2)⟩
end
```
